# Confined CH₂B₂: bounds proved in Lean

## Problem

I want rigorous lower and upper bounds on the ground-state energy of the molecule CH₂B₂ (SMILES B=C=B) under confinement, in hartree. A hard wall, on which the wave function vanishes, keeps the electrons inside an endless tube of radius 2.2 bohr about the z axis. Otherwise the Hamiltonian is the nonrelativistic Coulomb one, with fixed point nuclei, and the energy includes their repulsion. The Lean file below gives their positions in bohr.

## Result

The exact value is between -109.542 and -82.926. The bounds differ by 24% of the size of the lower one.

## The claim in Lean 4

```lean
import Mathlib

open MeasureTheory

abbrev Space := EuclideanSpace ℝ (Fin 3)

/-- `N` quantum particles: their masses, their potential energy, and a condition on their wave function. -/
structure Particles (N : ℕ) where
  mass : Fin N → ℝ
  potential : (Fin N → Space) → ℝ
  Allowed : ((Fin N → Space) → ℝ) → Prop

def Particles.IsState {N : ℕ} (S : Particles N) (ψ : (Fin N → Space) → ℝ) : Prop :=
  ContDiff ℝ (⊤ : ℕ∞) ψ ∧ HasCompactSupport ψ ∧ S.Allowed ψ ∧ ∫ x, ψ x ^ 2 = 1

noncomputable def kinetic {N : ℕ} (mass : Fin N → ℝ) (ψ : (Fin N → Space) → ℝ)
    (x : Fin N → Space) : ℝ :=
  ∑ i, ∑ k, fderiv ℝ ψ x (Pi.single i (EuclideanSpace.single k 1)) ^ 2 / (2 * mass i)

noncomputable def Particles.energy {N : ℕ} (S : Particles N) (ψ : (Fin N → Space) → ℝ) : ℝ :=
  ∫ x, (kinetic S.mass ψ x + S.potential x * ψ x ^ 2)

noncomputable def Particles.groundEnergy {N : ℕ} (S : Particles N) : ℝ :=
  sInf (S.energy '' {ψ | S.IsState ψ})

/-- The Pauli principle for electrons, of which the first `up` have spin up and the rest spin down. -/
def Pauli {N : ℕ} (up : ℕ) (ψ : (Fin N → Space) → ℝ) : Prop :=
  ∀ i j : Fin N, i ≠ j → (i.val < up ↔ j.val < up) → ∀ x, ψ (x ∘ Equiv.swap i j) = -ψ x

/-- The Coulomb energy of electrons at `x`, among nuclei given as (charge, position). -/
noncomputable def coulomb {N : ℕ} (nuclei : List (ℝ × Space)) (x : Fin N → Space) : ℝ :=
  ∑ i, ((∑ j ∈ Finset.Iio i, 1 / ‖x i - x j‖) - (nuclei.map fun n => n.1 / ‖x i - n.2‖).sum)

/-- The Coulomb repulsion of the nuclei, with each pair counted once. -/
noncomputable def nuclearRepulsion : List (ℝ × Space) → ℝ
  | [] => 0
  | n :: rest => (rest.map fun m => n.1 * m.1 / ‖n.2 - m.2‖).sum + nuclearRepulsion rest

/-- `N` electrons, `up` of them with spin up, among fixed nuclei. -/
noncomputable def molecule (N up : ℕ) (nuclei : List (ℝ × Space)) : Particles N where
  mass _ := 1
  potential x := coulomb nuclei x + nuclearRepulsion nuclei
  Allowed := Pauli up

/-- The same particles, with a further condition on their wave function. -/
def Particles.restrict {N : ℕ} (S : Particles N) (P : ((Fin N → Space) → ℝ) → Prop) : Particles N :=
  { S with Allowed := fun ψ => S.Allowed ψ ∧ P ψ }

/-- The same particles, with `V` added to their potential energy. -/
def Particles.perturb {N : ℕ} (S : Particles N) (V : (Fin N → Space) → ℝ) : Particles N :=
  { S with potential := fun x => S.potential x + V x }

/-- The energy levels, by the min-max principle. They are counted from 0, with multiplicity. -/
noncomputable def Particles.level {N : ℕ} (S : Particles N) (k : ℕ) : ℝ :=
  sInf {E | ∃ ψ : Fin (k + 1) → (Fin N → Space) → ℝ, ∀ c : Fin (k + 1) → ℝ, ∑ a, c a ^ 2 = 1 →
    S.IsState (∑ a, c a • ψ a) ∧ S.energy (∑ a, c a • ψ a) ≤ E}

noncomputable def mean {N : ℕ} (f ψ : (Fin N → Space) → ℝ) : ℝ :=
  ∫ x, f x * ψ x ^ 2

/-- The value of `A` in the ground state, or its least value if there are several: the lower limit of
`A ψ` as the energy of `ψ` tends to the lowest. -/
noncomputable def Particles.groundValue {N : ℕ} (S : Particles N) (A : ((Fin N → Space) → ℝ) → ℝ) : ℝ :=
  sSup {a | ∃ ε > 0, ∀ ψ, S.IsState ψ → S.energy ψ ≤ S.groundEnergy + ε → a ≤ A ψ}

/-- The same particles, kept inside `region` by a hard wall. -/
def Particles.confine {N : ℕ} (S : Particles N) (region : Set Space) : Particles N :=
  S.restrict fun ψ => ∀ x, ψ x ≠ 0 → ∀ i, x i ∈ region

noncomputable def nuclei : List (ℝ × Space) :=
  [(5, !₂[0, 0, -2.57]), (6, !₂[0, 0, 0]), (5, !₂[0, 0, 2.57]),
   (1, !₂[0, 0, -4.794]), (1, !₂[0, 0, 4.794])]

def region : Set Space :=
  {r | r 0 ^ 2 + r 1 ^ 2 < 2.2 ^ 2}

noncomputable def quantity : ℝ :=
  ((molecule 18 9 nuclei).confine region).groundEnergy

def Claim (bound : ℝ) : Prop :=
  bound ≤ quantity
```

## Numerical facts

These assertions were checked in ball arithmetic. The proof assumes them, as the proposition `Facts` about exact real numbers, with their definitions in the namespace `Numerics`. A body of `...` stands for an array in the certificate.

```python
# Left out here: 64 repetitive lines, which define qm_gauss_derivative, qm_gauss_coefficient, qm_boys_down, qm_hermite_coulomb, qm_expansion, qm_product, qm_overlap, qm_slopes, qm_triple, zz, cc.

def aa(a: Nat) -> Real: ...
def bb(a: Nat) -> Real: ...
def ns(a: Nat) -> Nat: ...
def pp(a: Nat, k: Nat) -> Real: ...
def la(a: Nat, l: Nat, j: Nat) -> Real: ...
def ef() -> Real: ...
def nZ(a: Nat) -> Real:
    return real(5) if a==0 else real(6) if a==1 else real(5) if a==2 else real(1)
def nX(a: Nat) -> Real:
    return real(-2.57) if a==0 else real(0) if a==1 else real(2.57) if a==2 else real(-4.794) if a==3 else real(4.794)
def nP(a: Nat, k: Nat) -> Real:
    return nX(a) if k==2 else real(0)
nrep=sum(nZ(a)*nZ(b)/sqrt(sum((nP(a,k)-nP(b,k))**2 for k in range(3))) for a in range(5) for b in range(a))
def fb(x: Real) -> Real:
    return boys(0,x) if x<0.00001 else sqrt(pi/x)/2*erf(sqrt(x))
def pol(a: Nat, r: Real) -> Real:
    return sum(pp(a,k)*r**k for k in range(5))
def rco(Z: Real, l: Nat, j: Nat, i: Nat) -> Real:
    return sqrt(Z)/(real(j)+l+1)*(2*(Z/(real(j)+l+1)))**(l+1)*sqrt(factorial(j)/factorial(j+2*l+1))*((-1)**i*choose(j+(2*l+1),i+(2*l+1))/factorial(i))*(2*(Z/(real(j)+l+1)))**i
def gra(a: Nat, l: Nat, j: Nat, J: Nat) -> Real:
    return sum(pp(a,k)*rco(zz(a),l,j,i)*rco(zz(a),l,J,I)*(factorial(2+k+(l+i)+(l+I))/(zz(a)/(real(j)+l+1)+zz(a)/(real(J)+l+1))**(2+k+(l+i)+(l+I)+1)) for I in range(J+1) for i in range(j+1) for k in range(5))
def boh(a: Nat, n: Nat) -> Real:
    return -(zz(a)/(real(n)+1))**2/2
def wgt(a: Nat, l: Nat, j: Nat) -> Real:
    return max(0,ef()-cc(a)-boh(a,j+l)-la(a,l,j))
wtot=sum(wgt(a,l,j) for a in range(5) for l in range(ns(a)) for k in range(2*l+1) for j in range(ns(a)-l))
assert all(0<zz(a) and all(0<pp(a,k) for k in range(5)) and ef()<=cc(a)+boh(a,ns(a)) and all(psd(ns(a)-l,lambda i,j: (la(a,l,i) if i==j else 0)-la(a,l,i)*la(a,l,j)*gra(a,l,i,j)) for l in range(ns(a))) for a in range(5))

def cq(a: Nat) -> Real: ...
def cp(a: Nat) -> Real: ...
def cv(a: Nat) -> Real: ...
def gz(i: Nat) -> Real: ...
def gm(i: Nat) -> Real: ...
def gs(j: Nat) -> Real: ...
def gw(i: Nat, j: Nat) -> Real: ...
def mz() -> Nat: ...
def ms() -> Nat: ...
def sof(m: Real, s: Real) -> Real:
    return 2*m/sqrt(pi)*fb(m**2*s)
def dhi(i: Nat, c: Real) -> Real:
    return max(gz(i+1)-c,c-gz(i))**2
def dlo(i: Nat, c: Real) -> Real:
    return max(0,max(gz(i)-c,c-gz(i+1)))**2
def rel(a: Nat, b: Nat, z: Real) -> Real:
    return exp((aa(b)-aa(a))*z+(bb(b)-bb(a)))
@table(mz()+1,5)
def plo(i: Nat, a: Nat) -> Real:
    return 1/sum(max(rel(a,b,gz(i)),rel(a,b,gz(i+1))) for b in range(5))
@table(mz()+1,5)
def pup(i: Nat, a: Nat) -> Real:
    return 1/sum(min(rel(a,b,gz(i)),rel(a,b,gz(i+1))) for b in range(5))
def term(i: Nat, j: Nat, a: Nat) -> Real:
    k=plo(i,a)*zz(a)-nZ(a)
    r=sqrt(gs(j)+dlo(i,nX(a)))
    y=cc(a)+1/pol(a,r)+(aa(a)-gm(i))**2/8
    return max(plo(i,a)*y,pup(i,a)*y)-(k/sqrt(gs(j+1)+dhi(i,nX(a))) if 0<=k else k/r)
def tl(a: Nat, e: Nat) -> Real:
    return cc(a)+1/pol(a,995)+(aa(a)-aa(e))**2/8
def tailv(e: Nat, s: Real) -> Real:
    return tl(e,e)+sum(rel(e,a,s*1000)*abs(tl(a,e)-tl(e,e))+nZ(a)/995 for a in range(5))+1/sqrt(2*pi*1000000)
selfe=sum(cq(a)*sof(1/sqrt(cv(a)+cv(b)),(cp(a)-cp(b))**2)*cq(b) for a in range(18) for b in range(18))/2
assert all(0<=cq(a) and 0<cv(a) for a in range(18))
assert gz(0)<=-1000 and 1000<=gz(mz()+1) and gs(0)<=0 and 2.2**2<=gs(ms()+1)
assert all(0<=(aa(3)-aa(a))*(-1) for a in range(5)) and tailv(3,-1)<=0
assert all(0<=(aa(4)-aa(a))*1 for a in range(5)) and tailv(4,1)<=0
assert -109.542<=show(18*ef()-2*wtot-selfe+nrep)
assert all(0<gw(i//8,j//8) and all(0<gs(j)+dlo(i,nX(a)) or 0<=plo(i,a)*zz(a)-nZ(a) for a in range(5)) and sum(term(i,j,a) for a in range(5))<=sum(cq(a)*sof(1/sqrt(gw(i//8,j//8)+cv(a)),gs(j+1)+dhi(i,cp(a))) for a in range(18))-1/sqrt(2*pi*gw(i//8,j//8)) for i in range(mz()+1) for j in range(ms()+1))

bits=64
def gM() -> Nat: ...
def ga(p: Nat) -> Real: ...
def gR(p: Nat, k: Nat) -> Real: ...
def gC(i: Nat, p: Nat) -> Real: ...
def ex(i: Nat) -> Real: ...
def ey(i: Nat) -> Real: ...
@table(gM(),gM(),3)
def uP(p: Nat, q: Nat, k: Nat) -> Real:
    return (ga(p)*gR(p,k)+ga(q)*gR(q,k))/(ga(p)+ga(q))
@table(gM(),gM())
def uA(p: Nat, q: Nat) -> Real:
    return ga(p)+ga(q)
def uK(p: Nat, q: Nat) -> Real:
    return prod(qm_product(ga(p),gR(p,k),0,ga(q),gR(q,k),0,0) for k in range(3))
@table(gM(),gM())
def uS(p: Nat, q: Nat) -> Real:
    return prod(qm_overlap(ga(p),gR(p,k),0,ga(q),gR(q,k),0) for k in range(3))
@table(9,9)
def uW(i: Nat, j: Nat) -> Real:
    return sum(gC(j,p)*sum(uS(p,q)*gC(i,q) for q in range(gM())) for p in range(gM()))-sum(uW(k,j)*uW(k,i)/uW(k,k) for k in range(i))
@table(9,gM())
def uU(i: Nat, p: Nat) -> Real:
    return (gC(i,p)-sum(uW(k,i)/sqrt(uW(k,k))*uU(k,p) for k in range(i)))/sqrt(uW(i,i))
@table(gM(),gM())
def uD(p: Nat, q: Nat) -> Real:
    return sum(uU(i,p)*uU(i,q) for i in range(9))
def uH(p: Nat, q: Nat) -> Real:
    return sum(prod(qm_slopes(ga(p),gR(p,j),0,ga(q),gR(q,j),0) if j==k else qm_overlap(ga(p),gR(p,j),0,ga(q),gR(q,j),0) for j in range(3))/2 for k in range(3))+sum(-nZ(a)*(2*pi/uA(p,q)*(uK(p,q)*boys(0,uA(p,q)*sum((uP(p,q,k)-nP(a,k))**2 for k in range(3))))) for a in range(5))
def seg(a: Real, c: Real, l: Real, u: Real) -> Real:
    return sqrt(pi)/2/sqrt(a)*(erf(sqrt(a)*(u-c))-erf(sqrt(a)*(l-c)))
def uO(p: Nat, q: Nat) -> Real:
    return uS(p,q)-sum(uK(p,q)*(seg(uA(p,q),uP(p,q,0),ex(i),ex(i+1))*seg(uA(p,q),uP(p,q,1),-ey(i),ey(i))*sqrt(pi/uA(p,q))) for i in range(120))
@table(gM(),gM())
def uL(p: Nat, q: Nat) -> Real:
    return pi*uK(p,q)/uA(p,q)
def uG(p: Nat, q: Nat, r: Nat, s: Nat) -> Real:
    t=uA(p,q)+uA(r,s)
    return uL(p,q)*uL(r,s)*sqrt(pi/t)*boys(0,uA(p,q)*uA(r,s)/t*sum((uP(p,q,k)-uP(r,s,k))**2 for k in range(3)))
def uF(p: Nat, q: Nat, r: Nat, s: Nat) -> Real:
    return (4*uD(p,q)*uD(r,s)-uD(p,s)*uD(q,r)-uD(p,r)*uD(q,s))*uG(p,q,r,s)
def uB(p: Nat, q: Nat, r: Nat, s: Nat) -> Real:
    t=uA(p,q)+uA(r,s)
    c=(4*uD(p,q)*uD(r,s)-uD(p,s)*uD(q,r)-uD(p,r)*uD(q,s))*(uL(p,q)*uL(r,s)*sqrt(pi/t))
    return abs(c) if abs(c)*1000000000<1 else c*fb(uA(p,q)*uA(r,s)/t*sum((uP(p,q,k)-uP(r,s,k))**2 for k in range(3)))
def mul2(p: Nat, q: Nat) -> Real:
    return real(1) if p==q else real(2)
assert all(0<ga(p) for p in range(gM()))
assert all(0<uW(i,i) for i in range(9))
assert all(ex(i)<=ex(i+1) and 0<=ey(i) and ex(i)**2+ey(i)**2<2.16**2 and ex(i+1)**2+ey(i)**2<2.16**2 and all(ex(j+1)<=ex(i) for j in range(i)) for i in range(120))
e1=sum((uD(p,q)+uD(p,q))*uH(p,q) for p in range(gM()) for q in range(gM()))
e0=sum((uD(p,q)+uD(p,q))*uO(p,q) for p in range(gM()) for q in range(gM()))
e2=sum(mul2(p,r)*sum(mul2(p,q)*mul2(r,s)*uB(p,q,r,s) for q in range(p+1) for s in range(r+1)) for p in range(gM()) for r in range(p+1))
assert show(nrep+e1+e2+4516*e0)< -82.926
```

The certificate's arrays, by value or by size: zz = [5.053886696525927, 6.070716426736185, 5.053886696525927, 1.3694382978407933, 1.3694382978407933]; cc = [0.5700081875844292, 1.1983300505301837, 0.5700081875844292, -0.6143396665233453, -0.6143396665233453]; pp: 5 × 5; aa = [-4.0069895060779865, 0.0, 4.0069895060779865, -7.193725284339088, 7.193725284339088]; bb = [-5.210745579583751, -0.0, -5.210745579583751, -18.821274065714032, -18.821274065714032]; cq: 18; cp: 18; cv: 18; ga: 294; gR: 294 × 3; gC: 9 × 294; ex: 121; ey: 120; gM = 294; la: 5 × 2 × 2; ef = -0.849092156905625; ns = [2, 2, 2, 1, 1]; gz: 11560; gm: 11560; gs: 401; gw: 1445 × 50; mz = 11558; ms = 399.

The calls to `show` printed:

```text
[-109.5416450257146135649489 +/- 3.65e-16]
[-82.98641809700378495912032 +/- 1.22e-9]
```

## Proof

Comments that start with `-->` or `/->` are Lean's own output: what is new in the first goal and its hypotheses before the next tactic, apart from very long entries. In them, … is a subterm that hasn't changed since that goal or hypothesis was last shown.

```lean
-- Left out here: 1300 repetitive declarations (Config, unit, unitOf, …, Facts).
section
noncomputable section
open QM Numerics Finset
lemma fbe (x) : fb x=boys 0 x := by
  unfold fb; split_ifs with h
  --> h : x < 1e-5  ⊢ boys 0 x = boys 0 x
  · rfl
  --> h : ¬x < 1e-5  ⊢ √(Real.pi / x) / 2 * erf √x = boys 0 x
  have p : 0<x := by linarith
  have q := Real.sqrt_pos.2 p
  --> q : 0 < √x
  have e := (softCoulomb_eq_boys 1 (√x)).symm.trans (softCoulomb_eq_erf 1 q.ne')
  --> e : 2 * 1 / √Real.pi * boys 0 (1 ^ 2 * √x ^ 2) = erf (1 * √x) / √x
  simp only [one_pow,one_mul,Real.sq_sqrt p.le] at e
  --> e : 2 * 1 / √Real.pi * boys 0 x = erf √x / √x
  rw [Real.sqrt_div Real.pi_pos.le]; field_simp at e ⊢; /-> e : 2 * boys 0 x * √x = √Real.pi * erf √x  ⊢ √Real.pi * erf √x = 2 * boys 0 x * √x -/ linarith
def nC (a:ℕ) : Space := !₂[0,0,nX a]
lemma nuc_eq : nuclei = nucleiOf 5 nZ nP := rfl
lemma nuc_sum (y:Space) : (nuclei.map fun n => n.1/‖y-n.2‖).sum = ∑ a∈range 5, nZ a/‖y-nC a‖ := by
  rw [nuc_eq,sum_nucleiOf]; /-> ⊢ ∑ a ∈ range 5, (nZ a, !₂[nP a 0, nP a 1, nP a 2]).1 / ‖y - (nZ a, !₂[nP a 0, nP a 1, nP a 2]).2‖ = ∑ a ∈ range 5, nZ a / ‖y - nC a‖ -/ rfl
lemma mom (n:ℕ) {k:ℝ} (h:0<k) : ∫ r in Set.Ioi (0:ℝ), r^n*Real.exp (-(k*r)) = n.factorial/k^(n+1) := by
  have := Real.integral_rpow_mul_exp_neg_mul_Ioi (a:=n+1) (by positivity) h
  rw [Real.Gamma_nat_eq_factorial,add_sub_cancel_right,← Nat.cast_succ] at this
  simp only [Real.rpow_natCast] at this
  rw [this]; simp [div_eq_inv_mul]
lemma radex (Z r:ℝ) (l j) : radialHydrogen Z l j r = ∑ i∈range (j+1), rco Z l j i*r^(l+i)*Real.exp (-(Z/(j+l+1))*r) := by
  simp only [radialHydrogen,radialSturmian,laguerre,rco,mul_sum,sum_mul]
  refine sum_congr rfl fun i _ => ?_
  --> i : ℕ;  x✝ : i ∈ range (j + 1)  ⊢ (long)
  rw [mul_pow _ r]; generalize Z/(j+l+1)=k; /-> k : ℝ  ⊢ (long) -/ ring
lemma radgra (a l j J) (h:0<zz a) : ∫ r in Set.Ioi (0:ℝ), r^2*(pol a r*radialHydrogen (zz a) l j r*radialHydrogen (zz a) l J r) = gra a l j J := by
  have hk : 0<zz a/(j+l+1)+zz a/(J+l+1) := by positivity
  simp only [gra,radex,pol]
  generalize zz a/(j+l+1)=k at *
  --> k : ℝ;  hk : 0 < k + zz a / (↑J + ↑l + 1)  ⊢ (long)
  generalize zz a/(J+l+1)=K at *
  --> K : ℝ;  hk : 0 < k + K
  --> ⊢ ∫ (r : ℝ) in Set.Ioi 0, r ^ 2 * (((∑ k ∈ range 5, pp a k * r ^ k) * ∑ i ∈ range (j + 1), rco (zz a) l j i * r ^ (l + i) * Real.exp (-k * r)) * ∑ i ∈ range (J + 1), rco (zz a) l J i * r ^ (l + i) * Real.exp (-K * r)) = ∑ I ∈ range (J + 1), ∑ i ∈ range (j + 1), ∑ k_1 ∈ range 5, pp a k_1 * rco (zz a) l j i * rco (zz a) l J I * (↑(2 + k_1 + (l + i) + (l + I)).factorial / (k + K) ^ (2 + k_1 + (l + i) + (l + I) + 1))
  have I (n:ℕ) (c:ℝ) : Integrable (fun r:ℝ => c*(r^n*Real.exp (-((k+K)*r)))) (volume.restrict (Set.Ioi 0)) :=
    (Integrable.of_integral_ne_zero (by rw [mom n hk]; positivity)).const_mul c
  simp only [← mom _ hk,← integral_const_mul]
  --> ⊢ … = ∑ x ∈ range (J + 1), ∑ x_1 ∈ range (j + 1), ∑ x_2 ∈ range 5, ∫ (a_1 : ℝ) in Set.Ioi 0, pp a x_2 * rco (zz a) l j x_1 * rco (zz a) l J x * (a_1 ^ (2 + x_2 + (l + x_1) + (l + x)) * Real.exp (-((k + K) * a_1)))
  simp (disch := intros; repeat (first | exact I _ _ | (apply integrable_finsetSum; intros))) only [← integral_finsetSum]
  --> ⊢ … = ∫ (a_1 : ℝ) in Set.Ioi 0, ∑ i ∈ range (J + 1), ∑ i_1 ∈ range (j + 1), ∑ i_2 ∈ range 5, pp a i_2 * rco (zz a) l j i_1 * rco (zz a) l J i * (a_1 ^ (2 + i_2 + (l + i_1) + (l + i)) * Real.exp (-((k + K) * a_1)))
  congr 1; ext r
  --> r : ℝ
  --> ⊢ … = ∑ i ∈ range (J + 1), ∑ i_1 ∈ range (j + 1), ∑ i_2 ∈ range 5, … * (r ^ (2 + i_2 + (l + i_1) + (l + i)) * Real.exp (-((k + K) * r)))
  rw [mul_sum,mul_sum]; refine sum_congr rfl fun _ _ => ?_
  --> x✝ : x✝¹ ∈ range (J + 1)
  --> ⊢ r ^ 2 * (… * (rco (zz a) l J x✝¹ * r ^ (l + x✝¹) * Real.exp (-K * r))) = ∑ i ∈ range (j + 1), ∑ i_1 ∈ range 5, pp a i_1 * rco (zz a) l j i * rco (zz a) l J x✝¹ * (r ^ (2 + i_1 + (l + i) + (l + x✝¹)) * Real.exp (-((k + K) * r)))
  rw [mul_sum,sum_mul,mul_sum]; refine sum_congr rfl fun _ _ => ?_
  --> x✝² : x✝³ ∈ range (J + 1);  x✝ : x✝¹ ∈ range (j + 1)
  --> ⊢ r ^ 2 * ((∑ k ∈ range 5, pp a k * r ^ k) * (rco (zz a) l j x✝¹ * r ^ (l + x✝¹) * Real.exp (-k * r)) * (rco (zz a) l J x✝³ * r ^ (l + x✝³) * Real.exp (-K * r))) = ∑ i ∈ range 5, pp a i * rco (zz a) l j x✝¹ * rco (zz a) l J x✝³ * (r ^ (2 + i + (l + x✝¹) + (l + x✝³)) * Real.exp (-((k + K) * r)))
  simp only [mul_sum,sum_mul]; refine sum_congr rfl fun _ _ => ?_
  --> x✝⁴ : x✝⁵ ∈ range (J + 1);  x✝² : x✝³ ∈ range (j + 1);  x✝ : x✝¹ ∈ range 5
  --> ⊢ r ^ 2 * (pp a x✝¹ * r ^ x✝¹ * (rco (zz a) l j x✝³ * r ^ (l + x✝³) * Real.exp (-k * r)) * (rco (zz a) l J x✝⁵ * r ^ (l + x✝⁵) * Real.exp (-K * r))) = pp a x✝¹ * rco (zz a) l j x✝³ * rco (zz a) l J x✝⁵ * (r ^ (2 + x✝¹ + (l + x✝³) + (l + x✝⁵)) * Real.exp (-((k + K) * r)))
  rw [show -((k+K)*r)= -k*r+ -K*r by ring,Real.exp_add]; /-> ⊢ … = … * (… * (Real.exp (-k * r) * Real.exp (-K * r))) -/ ring
@[fun_prop] lemma polS (a) (c:Space) : Slow fun x:Space => pol a ‖x-c‖ := by unfold pol; /-> ⊢ Slow fun x => ∑ k ∈ range 5, pp a k * ‖x - c‖ ^ k -/ fun_prop
lemma gram3 (a) (h:0<zz a) {n p q} (hp:p∈hydrogenShells n) (hq:q∈hydrogenShells n) (c:Space) :
    ∫ x, pol a ‖x-c‖*hydrogenState (zz a) p (x-c)*hydrogenState (zz a) q (x-c) = if p.1=q.1 ∧ p.2.1=q.2.1 then gra a p.1 p.2.2 q.2.2 else 0 := by
  rw [integral_sub_right_eq_self (fun x => pol a ‖x‖*hydrogenState (zz a) p x*hydrogenState (zz a) q x)]
  --> ⊢ ∫ (x : Space), pol a ‖x‖ * hydrogenState (zz a) p x * hydrogenState (zz a) q x ∂volume = …
  have := trial_hydrogenState h hp
  --> this : Trial (hydrogenState (zz a) p)
  have := trial_hydrogenState h hq
  --> this : Trial (hydrogenState (zz a) q)
  have I : Integrable fun x => pol a ‖x‖*hydrogenState (zz a) p x*hydrogenState (zz a) q x := by unfold pol; /-> ⊢ Integrable (fun x => (∑ k ∈ range 5, pp a k * ‖x‖ ^ k) * hydrogenState (zz a) p x * hydrogenState (zz a) q x) volume -/ fun_prop
  have e (x) : pol a ‖x‖*hydrogenState (zz a) p x = timesHarmonic (fun r => pol a r*radialHydrogen (zz a) p.1 p.2.2 r) p.1 p.2.1 x := by
    simp only [Hydrogen.state_eq,timesHarmonic,mul_assoc]
  simp only [e] at I ⊢
  --> I : Integrable (fun x => timesHarmonic (fun r => pol a r * radialHydrogen (zz a) p.1 p.2.2 r) p.1 p.2.1 x * hydrogenState (zz a) q x) volume
  --> ⊢ ∫ (x : Space), timesHarmonic (fun r => pol a r * radialHydrogen (zz a) p.1 p.2.2 r) p.1 p.2.1 x * hydrogenState (zz a) q x ∂volume = …
  rw [Hydrogen.state_eq] at I ⊢
  --> I : Integrable (fun x => … * timesHarmonic (radialHydrogen (zz a) q.1 q.2.2) q.1 q.2.1 x) volume
  --> ⊢ ∫ (x : Space), … * timesHarmonic (radialHydrogen (zz a) q.1 q.2.2) q.1 q.2.1 x ∂volume = …
  rw [integral_timesHarmonic_mul_timesHarmonic (Hydrogen.valid hp) (Hydrogen.valid hq) I]
  --> ⊢ (if p.1 = q.1 ∧ p.2.1 = q.2.1 then ∫ (r : ℝ) in Set.Ioi 0, r ^ 2 * (… * radialHydrogen (zz a) q.1 q.2.2 r) else 0) = …
  split_ifs with g
  --> g : p.1 = q.1 ∧ p.2.1 = q.2.1  ⊢ … = gra a p.1 p.2.2 q.2.2
  · rw [← g.1,radgra _ _ _ _ h]
  --> g : ¬(p.1 = q.1 ∧ p.2.1 = q.2.1)  ⊢ 0 = 0
  · rfl
lemma polm (F:Lo.Facts) {a} (ha:a<5) {r s:ℝ} (h:0 ≤ r) (g:r ≤ s) : pol a r  ≤  pol a s :=
  sum_le_sum fun k hk => by have := (F.1 a ha).2.1 k (mem_range.1 hk); /-> this : 0 < pp a k  ⊢ pp a k * r ^ k ≤ pp a k * s ^ k -/ gcongr
lemma polp (F:Lo.Facts) {a} (ha:a<5) {r:ℝ} (h:0 ≤ r) : 0<pol a r :=
  lt_of_lt_of_le (by simpa [pol,sum_range_succ] using (F.1 a ha).2.1 0 (by simp)) (polm F ha le_rfl h)
lemma polI (F:Lo.Facts) {a} (ha:a<5) : Tempered fun x:Space => (pol a ‖x-nC a‖)⁻¹ :=
  Tempered.inv (by unfold pol; fun_prop) (polp F ha le_rfl) fun x => polm F ha le_rfl (norm_nonneg _)
def va (a) (x:Space) := -zz a/‖x-nC a‖+cc a+(pol a ‖x-nC a‖)⁻¹
lemma atom (F:Lo.Facts) {a} (ha:a<5) {f:Space→ℝ} (hf:Test f) :
    ef*(∫ x,f x^2)  ≤  form₁ (va a) f f+∑ q∈hydrogenShells (ns a), wgt a q.1 q.2.2*(∫ x,hydrogenState (zz a) q (x-nC a)*f x)^2 := by
  obtain ⟨hz,-,he,hp⟩ := F.1 a ha
  --> hz : 0 < zz a;  he : ef ≤ cc a + boh a (ns a)
  --> hp : ∀ l < ns a, psd (ns a - l) fun i j => (if i = j then la a l i else 0) - la a l i * la a l j * gra a l i j
  have hI := (polI F ha).slow
  --> hI : Slow fun x => (pol a ‖x - nC a‖)⁻¹
  let S := hydrogenShells (ns a)
  let u q (x:Space) := hydrogenState (zz a) q (x-nC a)
  have hu : ∀ q∈S, Trial (u q) := fun q hq => by have := trial_hydrogenState hz hq; unfold u; /-> q : ℕ × ℤ × ℕ;  hq : q ∈ S;  this : Trial (hydrogenState (zz a) q)  ⊢ Trial fun x => hydrogenState (zz a) q (x - nC a) -/ fun_prop
  let b q := ∫ x,u q x*f x
  let t (q:ℕ×ℤ×ℕ) := la a q.1 q.2.2*b q
  obtain ⟨g,eg,hg⟩ : ∃ g:Space→ℝ, (∀ x,g x=∑ q∈S,t q*u q x) ∧ Trial g :=
    ⟨_,fun _ => rfl,by apply Trial.sum; intro q hq; have := hu q hq; generalize u q=v at *; /-> q : ℕ × ℤ × ℕ;  hq : q ∈ S;  v : Space → ℝ;  this : Trial v  ⊢ Trial fun x => t q * v x -/ fun_prop⟩
  have A : ∫ x,g x*f x = ∑ q∈S,t q*b q := by
    simp only [eg,sum_mul,mul_assoc]
    --> ⊢ ∫ (x : Space), ∑ x_1 ∈ S, t x_1 * (u x_1 x * f x) = ∑ q ∈ S, t q * b q
    rw [integral_finsetSum _ fun q hq => by have := hu q hq; generalize u q=v at *; /-> q : ℕ × ℤ × ℕ;  hq : q ∈ S;  v : Space → ℝ;  this : Trial v  ⊢ Integrable (fun x => t q * (v x * f x)) volume -/ fun_prop]
    --> ⊢ ∑ i ∈ S, ∫ (a : Space), t i * (u i a * f a) = ∑ q ∈ S, t q * b q
    simp only [integral_const_mul,b]
  have B : ∫ x,pol a ‖x-nC a‖*g x*g x  ≤  ∑ q∈S,t q*b q := by
    have e (x) : pol a ‖x-nC a‖*g x=∑ q∈S,t q*(pol a ‖x-nC a‖*u q x) := by
      rw [eg,mul_sum]; /-> ⊢ ∑ i ∈ S, pol a ‖x - nC a‖ * (t i * u i x) = ∑ q ∈ S, t q * (pol a ‖x - nC a‖ * u q x) -/ exact sum_congr rfl fun _ _ => by ring
    simp only [e]; simp only [eg]
    --> ⊢ ∫ (x : Space), (∑ q ∈ S, t q * (pol a ‖x - nC a‖ * u q x)) * ∑ q ∈ S, t q * u q x ≤ ∑ q ∈ S, t q * b q
    rw [integral_sum_mul_sum _ _ _ _ fun p hp q hq => by have := hu p hp; have := hu q hq; generalize u=v at *; /-> p : ℕ × ℤ × ℕ;  hp : p ∈ S;  q : ℕ × ℤ × ℕ;  hq : q ∈ S;  v : ℕ × ℤ × ℕ → Space → ℝ;  hu : ∀ q ∈ S, Trial (v q);  eg : ∀ (x : Space), g x = ∑ q ∈ S, t q * v q x;  e : ∀ (x : Space), pol a ‖x - nC a‖ * g x = ∑ q ∈ S, t q * (pol a ‖x - nC a‖ * v q x);  this✝ : Trial (v p);  this : Trial (v q)  ⊢ Integrable (fun x => pol a ‖x - nC a‖ * v p x * v q x) volume -/ fun_prop]
    --> ⊢ ∑ i ∈ S, ∑ j ∈ S, (t i * ∫ (x : Space), pol a ‖x - nC a‖ * u i x * u j x) * t j ≤ ∑ q ∈ S, t q * b q
    rw [sum_congr rfl fun p hp => sum_congr rfl fun q hq => by rw [gram3 a hz hp hq]]
    --> ⊢ ∑ p ∈ S, ∑ q ∈ S, (t p * if p.1 = q.1 ∧ p.2.1 = q.2.1 then gra a p.1 p.2.2 q.2.2 else 0) * t q ≤ ∑ q ∈ S, t q * b q
    simp only [S,sum_hydrogenShells]
    --> ⊢ ∑ x ∈ range (ns a), ∑ x_1 ∈ range (2 * x + 1), ∑ x_2 ∈ range (ns a - x), ∑ x_3 ∈ range (ns a), ∑ x_4 ∈ range (2 * x_3 + 1), ∑ x_5 ∈ range (ns a - x_3), (t (x, ↑x_1 - ↑x, x_2) * if x = x_3 ∧ ↑x_1 - ↑x = ↑x_4 - ↑x_3 then gra a x x_2 x_5 else 0) * t (x_3, ↑x_4 - ↑x_3, x_5) ≤ ∑ l ∈ range (ns a), ∑ k ∈ range (2 * l + 1), ∑ j ∈ range (ns a - l), t (l, ↑k - ↑l, j) * b (l, ↑k - ↑l, j)
    refine sum_le_sum fun l hl => sum_le_sum fun k hk => ?_
    --> l : ℕ;  hl : l ∈ range (ns a);  k : ℕ;  hk : k ∈ range (2 * l + 1)
    --> ⊢ ∑ x ∈ range (ns a - l), ∑ x_1 ∈ range (ns a), ∑ x_2 ∈ range (2 * x_1 + 1), ∑ x_3 ∈ range (ns a - x_1), (t (l, ↑k - ↑l, x) * if l = x_1 ∧ ↑k - ↑l = ↑x_2 - ↑x_1 then gra a l x x_3 else 0) * t (x_1, ↑x_2 - ↑x_1, x_3) ≤ …
    simp only [ite_and,sub_left_inj,Nat.cast_inj,mul_ite,ite_mul,mul_zero,zero_mul,sum_ite_irrel,sum_const_zero,sum_ite_eq,hl,hk,if_true]
    --> ⊢ ∑ x ∈ range (ns a - l), ∑ x_1 ∈ range (ns a - l), t (l, ↑k - ↑l, x) * gra a l x x_1 * t (l, ↑k - ↑l, x_1) ≤ …
    have := hp l (mem_range.1 hl) fun j => b (l,k-l,j)
    --> this : 0 ≤ ∑ i ∈ range (ns a - l), ∑ j ∈ range (ns a - l), b (l, ↑k - ↑l, i) * (fun i j => (if i = j then la a l i else 0) - la a l i * la a l j * gra a l i j) i j * b (l, ↑k - ↑l, j)
    rw [← sub_nonneg,← sum_sub_distrib]
    --> ⊢ 0 ≤ ∑ x ∈ range (ns a - l), (t (l, ↑k - ↑l, x) * b (l, ↑k - ↑l, x) - …)
    refine this.trans_eq (sum_congr rfl fun i hi => ?_)
    --> i : ℕ;  hi : i ∈ range (ns a - l)
    --> ⊢ ∑ j ∈ range (ns a - l), b (l, ↑k - ↑l, i) * (fun i j => (if i = j then la a l i else 0) - la a l i * la a l j * gra a l i j) i j * b (l, ↑k - ↑l, j) = t (l, ↑k - ↑l, i) * b (l, ↑k - ↑l, i) - ∑ x ∈ range (ns a - l), t (l, ↑k - ↑l, i) * gra a l i x * t (l, ↑k - ↑l, x)
    simp only [mul_sub,sub_mul,sum_sub_distrib,mul_ite,ite_mul,mul_zero,zero_mul,sum_ite_eq,hi,if_true,t]
    --> ⊢ b (l, ↑k - ↑l, i) * la a l i * b (l, ↑k - ↑l, i) - ∑ x ∈ range (ns a - l), b (l, ↑k - ↑l, i) * (la a l i * la a l x * gra a l i x) * b (l, ↑k - ↑l, x) = la a l i * b (l, ↑k - ↑l, i) * b (l, ↑k - ↑l, i) - ∑ x ∈ range (ns a - l), la a l i * b (l, ↑k - ↑l, i) * gra a l i x * (la a l x * b (l, ↑k - ↑l, x))
    congr 1
    --> ⊢ b (l, ↑k - ↑l, i) * la a l i * b (l, ↑k - ↑l, i) = la a l i * b (l, ↑k - ↑l, i) * b (l, ↑k - ↑l, i)
    · ring
    --> ⊢ ∑ x ∈ range (ns a - l), b (l, ↑k - ↑l, i) * (la a l i * la a l x * gra a l i x) * b (l, ↑k - ↑l, x) = ∑ x ∈ range (ns a - l), la a l i * b (l, ↑k - ↑l, i) * gra a l i x * (la a l x * b (l, ↑k - ↑l, x))
    · exact sum_congr rfl fun _ _ => by ring
  have C : ∫ x,2*(g x*f x)  ≤  ∫ x,pol a ‖x-nC a‖*g x*g x+(pol a ‖x-nC a‖)⁻¹*f x^2 := by
    refine integral_mono (by fun_prop) (by fun_prop) fun x => ?_
    --> x : Space  ⊢ 2 * (g x * f x) ≤ pol a ‖x - nC a‖ * g x * g x + (pol a ‖x - nC a‖)⁻¹ * f x ^ 2
    have h := polp F ha (norm_nonneg (x-nC a))
    --> h : 0 < pol a ‖x - nC a‖
    dsimp only; generalize pol a ‖x-nC a‖=p at h
    --> p : ℝ;  h : 0 < p  ⊢ 2 * (g x * f x) ≤ p * g x * g x + p⁻¹ * f x ^ 2
    field_simp; /-> ⊢ 2 * g x * f x * p ≤ g x ^ 2 * p ^ 2 + f x ^ 2 -/ nlinarith [sq_nonneg (p*g x-f x)]
  rw [integral_const_mul,integral_add (by fun_prop) (by fun_prop)] at C
  --> C : 2 * ∫ (a : Space), g a * f a ≤ (∫ (a_1 : Space), pol a ‖a_1 - nC a‖ * g a_1 * g a_1) + ∫ (a_1 : Space), (pol a ‖a_1 - nC a‖)⁻¹ * f a_1 ^ 2
  have D : ∑ q∈S,b q^2  ≤  ∫ x,f x^2 := by
    refine bessel_of_gram_le S (fun q hq => by have := hu q hq; generalize u q=v at *; exact Decays₂.memLp (by fun_prop)) (fun c => sum_le_sum fun p hp => ?_) (Decays₂.memLp (by fun_prop))
    --> c : ℕ × ℤ × ℕ → ℝ;  p : ℕ × ℤ × ℕ;  hp : p ∈ S
    --> ⊢ ∑ j ∈ S, (c p * ∫ (x : Space), u p x * u j x) * c j ≤ c p ^ 2
    rw [sum_congr rfl fun q hq => by rw [integral_sub_right_eq_self (fun x => hydrogenState (zz a) p x*hydrogenState (zz a) q x),hydrogenState_orthonormal hz hp hq]]
    --> ⊢ ∑ q ∈ S, (c p * if p = q then 1 else 0) * c q ≤ c p ^ 2
    simp [hp,sq]
  have E := hydrogen_shells hz (nC a) (ns a) hf
  --> E : (bohrLevel (zz a) (ns a) * ∫ (x : Space), f x ^ 2) - ∑ q ∈ hydrogenShells (ns a), (bohrLevel (zz a) (ns a) - bohrLevel (zz a) (q.2.2 + q.1)) * (∫ (x : Space), hydrogenState (zz a) q (x - nC a) * f x) ^ 2 ≤ form₁ (fun x => -zz a / ‖x - nC a‖) f f
  have G : form₁ (va a) f f=form₁ (fun x => -zz a/‖x-nC a‖) f f+cc a*(∫ x,f x^2)+∫ x,(pol a ‖x-nC a‖)⁻¹*f x^2 := by
    unfold va
    --> ⊢ form₁ (fun x => -zz a / ‖x - nC a‖ + cc a + (pol a ‖x - nC a‖)⁻¹) f f = …
    rw [form₁_self (by fun_prop) hf.trial,form₁_self (by fun_prop) hf.trial]
    --> ⊢ (∫ (x : Space), gradSq f x) / 2 + ∫ (x : Space), (-zz a / ‖x - nC a‖ + cc a + (pol a ‖x - nC a‖)⁻¹) * f x ^ 2 = (((∫ (x : Space), gradSq f x) / 2 + ∫ (x : Space), -zz a / ‖x - nC a‖ * f x ^ 2) + cc a * ∫ (x : Space), f x ^ 2) + …
    simp (disch := fun_prop) only [add_mul,integral_add,integral_const_mul]; /-> ⊢ (∫ (x : Space), gradSq f x) / 2 + (((∫ (a_1 : Space), -zz a / ‖a_1 - nC a‖ * f a_1 ^ 2) + cc a * ∫ (a : Space), f a ^ 2) + ∫ (a_1 : Space), (pol a ‖a_1 - nC a‖)⁻¹ * f a_1 ^ 2) = (((∫ (x : Space), gradSq f x) / 2 + ∫ (a_1 : Space), -zz a / ‖a_1 - nC a‖ * f a_1 ^ 2) + cc a * ∫ (a : Space), f a ^ 2) + ∫ (a_1 : Space), (pol a ‖a_1 - nC a‖)⁻¹ * f a_1 ^ 2 -/ ring
  have K : ∑ q∈S,(bohrLevel (zz a) (ns a)-bohrLevel (zz a) (q.2.2+q.1))*b q^2  ≤  ∑ q∈S,(wgt a q.1 q.2.2*b q^2+t q*b q+(cc a+boh a (ns a)-ef)*b q^2) := sum_le_sum fun q _ => by
    --> q : ℕ × ℤ × ℕ;  x✝ : q ∈ S
    --> ⊢ (bohrLevel (zz a) (ns a) - bohrLevel (zz a) (q.2.2 + q.1)) * b q ^ 2 ≤ wgt a q.1 q.2.2 * b q ^ 2 + t q * b q + (cc a + boh a (ns a) - ef) * b q ^ 2
    have : _  ≤  wgt a q.1 q.2.2 := le_max_right _ _
    --> this : ef - cc a - boh a (q.2.2 + q.1) - la a q.1 q.2.2 ≤ wgt a q.1 q.2.2
    have := mul_le_mul_of_nonneg_right this (sq_nonneg (b q))
    --> this : (ef - cc a - boh a (q.2.2 + q.1) - la a q.1 q.2.2) * b q ^ 2 ≤ wgt a q.1 q.2.2 * b q ^ 2
    simp only [t,boh,bohrLevel] at this ⊢; /-> this : (ef - cc a - -(zz a / (↑(q.2.2 + q.1) + 1)) ^ 2 / 2 - la a q.1 q.2.2) * b q ^ 2 ≤ wgt a q.1 q.2.2 * b q ^ 2  ⊢ (-(zz a / (↑(ns a) + 1)) ^ 2 / 2 - -(zz a / (↑(q.2.2 + q.1) + 1)) ^ 2 / 2) * b q ^ 2 ≤ wgt a q.1 q.2.2 * b q ^ 2 + la a q.1 q.2.2 * b q * b q + (cc a + -(zz a / (↑(ns a) + 1)) ^ 2 / 2 - ef) * b q ^ 2 -/ linarith
  rw [sum_add_distrib,sum_add_distrib,← mul_sum] at K
  --> K : … ≤ ∑ x ∈ S, wgt a x.1 x.2.2 * b x ^ 2 + ∑ x ∈ S, t x * b x + (cc a + boh a (ns a) - ef) * ∑ i ∈ S, b i ^ 2
  have L := mul_le_mul_of_nonneg_left D (sub_nonneg.2 he)
  --> L : (cc a + boh a (ns a) - ef) * ∑ q ∈ S, b q ^ 2 ≤ (cc a + boh a (ns a) - ef) * ∫ (x : Space), f x ^ 2
  rw [show boh a (ns a)=bohrLevel (zz a) (ns a) from rfl] at K L
  --> K : … ≤ … + (cc a + bohrLevel (zz a) (ns a) - ef) * ∑ i ∈ S, b i ^ 2
  --> L : (cc a + bohrLevel (zz a) (ns a) - ef) * ∑ q ∈ S, b q ^ 2 ≤ (cc a + bohrLevel (zz a) (ns a) - ef) * ∫ (x : Space), f x ^ 2
  simp only [b,u,S] at A B K L
  --> A : ∫ (x : Space), g x * f x = ∑ x ∈ hydrogenShells (ns a), t x * ∫ (x_1 : Space), hydrogenState (zz a) x (x_1 - nC a) * f x_1
  --> B : … ≤ ∑ x ∈ hydrogenShells (ns a), t x * ∫ (x_1 : Space), hydrogenState (zz a) x (x_1 - nC a) * f x_1
  --> L : … * ∑ x ∈ hydrogenShells (ns a), (∫ (x_1 : Space), hydrogenState (zz a) x (x_1 - nC a) * f x_1) ^ 2 ≤ …
  linarith
def ga0 (a) (z:ℝ) := Real.exp (aa a*z+bb a)
def gS (z:ℝ) := ∑ a∈range 5,ga0 a z
lemma gSp (z) : 0<gS z := sum_pos (fun _ _ => Real.exp_pos _) (by simp)
def pr (a z) := ga0 a z/gS z
lemma prp (a z) : 0<pr a z := div_pos (Real.exp_pos _) (gSp z)
lemma prs (z) : ∑ a∈range 5,pr a z=1 := by simp only [pr,← sum_div]; /-> ⊢ (∑ i ∈ range 5, ga0 i z) / gS z = 1 -/ exact div_self (gSp z).ne'
lemma pr1 {a} (h:a∈range 5) (z) : pr a z ≤ 1 := prs z ▸ single_le_sum (fun a _ => (prp a z).le) h
def mn (z) := ∑ a∈range 5,pr a z*aa a
lemma chd (a z) : HasDerivAt (fun z => √(pr a z)) (√(pr a z)*(aa a-mn z)/2) z := by
  have d (a) : HasDerivAt (ga0 a) (ga0 a z*aa a) z := by
    have := (((hasDerivAt_id' z).const_mul (aa a)).add_const (bb a)).exp
    --> this : HasDerivAt (fun x => Real.exp (aa a * x + bb a)) (Real.exp (aa a * z + bb a) * (aa a * 1)) z
    rw [mul_one] at this; /-> this : HasDerivAt (fun x => Real.exp (aa a * x + bb a)) (Real.exp (aa a * z + bb a) * aa a) z -/ exact this
  have s : HasDerivAt gS _ z := HasDerivAt.fun_sum (u:=range 5) fun a _ => d a
  --> s : HasDerivAt gS (∑ i ∈ range 5, ga0 i z * aa i) z
  have g := gSp z
  --> g : 0 < gS z
  have p : HasDerivAt (pr a) (pr a z*(aa a-mn z)) z := ((d a).div s g.ne').congr_deriv (by
    --> ⊢ (ga0 a z * aa a * gS z - ga0 a z * ∑ i ∈ range 5, ga0 i z * aa i) / gS z ^ 2 = pr a z * (aa a - mn z)
    simp only [mn,pr,div_mul_eq_mul_div,← sum_div]; /-> ⊢ … = ga0 a z * (aa a - (∑ i ∈ range 5, ga0 i z * aa i) / gS z) / gS z -/ field_simp)
  refine (p.sqrt (prp a z).ne').congr_deriv ?_
  --> ⊢ pr a z * (aa a - mn z) / (2 * √(pr a z)) = √(pr a z) * (aa a - mn z) / 2
  have h := Real.sqrt_pos.2 (prp a z)
  --> h : 0 < √(pr a z)
  field_simp; rw [Real.sq_sqrt (prp a z).le]; /-> ⊢ pr a z * (aa a - mn z) = (aa a - mn z) * pr a z -/ try ring
def ch (a) (x:Space) := √(pr a (x 2))
lemma ch2 (a x) : ch a x^2=pr a (x 2) := Real.sq_sqrt (prp _ _).le
lemma chC (a) : ContDiff ℝ (⊤:ℕ∞) (ch a) :=
  ContDiff.sqrt (ContDiff.div (by unfold ga0; fun_prop) (by unfold gS ga0; fun_prop) fun x => (gSp _).ne') fun x => (prp _ _).ne'
lemma chS {a} (h:a∈range 5) : Slow (ch a) := Slow.of_bounded (chC a).continuous.measurable 1 fun x => by
  --> ⊢ |ch a x| ≤ 1
  rw [← sq_le_one_iff_abs_le_one,ch2]; /-> ⊢ pr a (x.ofLp 2) ≤ 1 -/ exact pr1 h _
def vv (x:Space) := ∑ a∈range 5,pr a (x 2)*(va a x+(aa a-mn (x 2))^2/8)
lemma vaW (F:Lo.Facts) {a} (h:a∈range 5) : Weight (va a) := by
  have := (polI F (mem_range.1 h)).slow; unfold va; /-> this : Slow fun x => (pol a ‖x - nC a‖)⁻¹  ⊢ Weight fun x => -zz a / ‖x - nC a‖ + cc a + (pol a ‖x - nC a‖)⁻¹ -/ fun_prop
lemma vvW (F:Lo.Facts) : Weight vv := by
  have : Slow fun x:Space => mn (x 2) := by
    simp only [mn,← ch2]; apply Slow.sum; intro a h; have := chS h; /-> a : ℕ;  h : a ∈ range 5;  this : Slow (ch a)  ⊢ Slow fun x => ch a x ^ 2 * aa a -/ fun_prop
  unfold vv; simp only [← ch2]; apply Weight.sum; intro a h
  --> a : ℕ;  h : a ∈ range 5  ⊢ Weight fun x => ch a x ^ 2 * (va a x + (aa a - mn (x.ofLp 2)) ^ 2 / 8)
  have k (m:Space→ℝ) (hm:Slow m) : Weight fun x => ch a x^2*(va a x+(aa a-m x)^2/8) := by
    have := chS h; have := vaW F h; /-> this✝ : Slow (ch a);  this : Weight (va a) -/ fun_prop
  exact k _ this
lemma oneb (F:Lo.Facts) {u:Space→ℝ} (hu:Test u) : ef*(∫ x,u x^2)  ≤  form₁ vv u u+∑ a∈range 5,∑ q∈hydrogenShells (ns a),wgt a q.1 q.2.2*(∫ x,hydrogenState (zz a) q (x-nC a)*ch a x*u x)^2 := by
  have T (a) : Test fun x => ch a x*u x := ⟨(chC a).mul hu.smooth,hu.compact.mul_left⟩
  have h := sum_le_sum (s:=range 5) fun a ha => atom F (mem_range.1 ha) (T a)
  --> h : ∑ i ∈ range 5, ef * ∫ (x : Space), (ch i x * u x) ^ 2 ≤ ∑ i ∈ range 5, ((form₁ (va i) (fun x => ch i x * u x) fun x => ch i x * u x) + ∑ q ∈ hydrogenShells (ns i), wgt i q.1 q.2.2 * (∫ (x : Space), hydrogenState (zz i) q (x - nC i) * (ch i x * u x)) ^ 2)
  rw [← mul_sum,sum_add_distrib,← integral_finsetSum _ fun a h => by have := chS h; fun_prop] at h
  --> h : ef * ∫ (a : Space), ∑ i ∈ range 5, (ch i a * u a) ^ 2 ≤ (∑ x ∈ range 5, form₁ (va x) (fun x_1 => ch x x_1 * u x_1) fun x_1 => ch x x_1 * u x_1) + ∑ x ∈ range 5, ∑ q ∈ hydrogenShells (ns x), wgt x q.1 q.2.2 * (∫ (x_1 : Space), hydrogenState (zz x) q (x_1 - nC x) * (ch x x_1 * u x_1)) ^ 2
  simp only [mul_pow,ch2,← sum_mul,prs,one_mul] at h
  --> h : ef * ∫ (a : Space), u a ^ 2 ≤ …
  simp only [mul_assoc]
  --> ⊢ ef * ∫ (x : Space), u x ^ 2 ≤ form₁ vv u u + ∑ x ∈ range 5, ∑ x_1 ∈ hydrogenShells (ns x), wgt x x_1.1 x_1.2.2 * (∫ (x_2 : Space), hydrogenState (zz x) x_1 (x_2 - nC x) * (ch x x_2 * u x_2)) ^ 2
  refine h.trans_eq ?_
  --> ⊢ (∑ x ∈ range 5, form₁ (va x) (fun x_1 => ch x x_1 * u x_1) fun x_1 => ch x x_1 * u x_1) + ∑ x ∈ range 5, ∑ q ∈ hydrogenShells (ns x), wgt x q.1 q.2.2 * (∫ (x_1 : Space), hydrogenState (zz x) q (x_1 - nC x) * (ch x x_1 * u x_1)) ^ 2 = …
  congr 1
  --> ⊢ (∑ x ∈ range 5, form₁ (va x) (fun x_1 => ch x x_1 * u x_1) fun x_1 => ch x x_1 * u x_1) = form₁ vv u u
  have I (v f:Space→ℝ) (hv:Weight v) (hf:Test f) : Integrable fun x => ∑ k,pd (unit k) f x*pd (unit k) f x/2+v x*(f x*f x) := by fun_prop
  unfold form₁
  --> ⊢ ∑ x ∈ range 5, ∫ (x_1 : Space), ∑ k, pd (unit k) (fun x_2 => ch x x_2 * u x_2) x_1 * pd (unit k) (fun x_2 => ch x x_2 * u x_2) x_1 / 2 + va x x_1 * ((fun x_2 => ch x x_2 * u x_2) x_1 * (fun x_2 => ch x x_2 * u x_2) x_1) = ∫ (x : Space), ∑ k, pd (unit k) u x * pd (unit k) u x / 2 + vv x * (u x * u x)
  rw [← integral_finsetSum _ fun a h => I _ _ (vaW F h) (T a)]
  --> ⊢ ∫ (a : Space), ∑ i ∈ range 5, (∑ k, pd (unit k) (fun x => ch i x * u x) a * pd (unit k) (fun x => ch i x * u x) a / 2 + va i a * (ch i a * u a * (ch i a * u a))) = …
  congr 1; ext x
  --> x : Space
  --> ⊢ ∑ i ∈ range 5, (∑ k, pd (unit k) (fun x => ch i x * u x) x * pd (unit k) (fun x => ch i x * u x) x / 2 + va i x * (ch i x * u x * (ch i x * u x))) = …
  have J (k) := ims (range 5) (χ:=ch) (x:=x) (fun a _ => (chC a).differentiable (by simp) x) (by simp only [ch2,prs,implies_true]) (hu.smooth.differentiable (by simp) x) (unit k)
  --> J : ∀ (k : Fin 3), ∑ a ∈ range 5, pd (unit k) (fun y => ch a y * u y) x ^ 2 = pd (unit k) u x ^ 2 + (∑ a ∈ range 5, pd (unit k) (ch a) x ^ 2) * u x ^ 2
  have D (a k) : pd (unit k) (ch a) x=ch a x*(aa a-mn (x 2))/2*pd (unit k) (fun y:Space => y 2) x := pd_comp (f:=fun y:Space => y 2) (chd a _) (by fun_prop)
  rw [sum_add_distrib,sum_comm]
  --> ⊢ ∑ y, ∑ x_1 ∈ range 5, pd (unit y) (fun x => ch x_1 x * u x) x * pd (unit y) (fun x => ch x_1 x * u x) x / 2 + ∑ x_1 ∈ range 5, va x_1 x * (ch x_1 x * u x * (ch x_1 x * u x)) = …
  simp only [← sq,← sum_div,J,D,pd_coord]
  --> ⊢ (∑ i, (pd (unit i) u x ^ 2 + (∑ x_1 ∈ range 5, (ch x_1 x * (aa x_1 - mn (x.ofLp 2)) / 2 * if 2 = i then 1 else 0) ^ 2) * u x ^ 2)) / 2 + ∑ x_1 ∈ range 5, va x_1 x * (ch x_1 x * u x) ^ 2 = (∑ i, pd (unit i) u x ^ 2) / 2 + vv x * u x ^ 2
  simp [Fin.sum_univ_three,vv,sum_range_succ,← ch2,unit]
  ring
lemma many (F:Lo.Facts) {ψ:Config 18→ℝ} (T:Test ψ) (P:Pauli 9 ψ) (n:∫ x,ψ x^2=1) :
    (9*ef-wtot)+(9*ef-wtot)  ≤  ∑ i,((∫ x,gradSqOf i ψ x)/2+∫ x,vv (x i)*ψ x^2) := by
  let t := (range 5).sigma fun a => hydrogenShells (ns a)
  have h (s) := filling_squares (t:=t) (e:=ef) (w:=fun p => wgt p.1 p.2.1 p.2.2.2) (f:=fun p x => hydrogenState (zz p.1) p.2 (x-nC p.1)*ch p.1 x) s (by norm_num) P T (vvW F)
    (fun p hp => by
      --> s : ℕ;  p : (_ : ℕ) × ℕ × ℤ × ℕ;  hp : p ∈ t
      --> ⊢ Rapid fun x => hydrogenState (zz p.fst) p.snd (x - nC p.fst) * ch p.fst x
      obtain ⟨a,b⟩ := mem_sigma.1 hp
      --> a : p.fst ∈ range 5;  b : p.snd ∈ hydrogenShells (ns p.fst)
      have := chS a; have := trial_hydrogenState (F.1 _ (mem_range.1 a)).1 b; /-> this✝ : Slow (ch p.fst);  this : Trial (hydrogenState (zz p.fst) p.snd) -/ fun_prop)
    (fun _ _ => le_max_left _ _) (fun u hu => by rw [sum_sigma]; /-> s : ℕ;  u : Space → ℝ;  hu : Test u  ⊢ ef * ∫ (y : Space), u y ^ 2 ≤ form₁ vv u u + ∑ a ∈ range 5, ∑ s ∈ hydrogenShells (ns a), wgt ⟨a, s⟩.fst ⟨a, s⟩.snd.1 ⟨a, s⟩.snd.2.2 * (∫ (y : Space), hydrogenState (zz ⟨a, s⟩.fst) ⟨a, s⟩.snd (y - nC ⟨a, s⟩.fst) * ch ⟨a, s⟩.fst y * u y) ^ 2 -/ exact oneb F hu)
  --> h : ∀ (s : ℕ), (↑(spinCount 18 9 s) * ef - ∑ a ∈ t, wgt a.fst a.snd.1 a.snd.2.2 * ∫ (y : Space), (hydrogenState (zz a.fst) a.snd (y - nC a.fst) * ch a.fst y) ^ 2) * ∫ (x : Config 18), ψ x ^ 2 ≤ ∑ i with spin 9 i = s, ((∫ (x : Config 18), gradSqOf i ψ x) / 2 + ∫ (x : Config 18), vv (x i) * ψ x ^ 2)
  have w : ∑ p∈t,wgt p.1 p.2.1 p.2.2.2*∫ x,(hydrogenState (zz p.1) p.2 (x-nC p.1)*ch p.1 x)^2  ≤  wtot := by
    rw [sum_sigma]; refine sum_le_sum fun a ha => ?_
    --> a : ℕ;  ha : a ∈ range 5
    --> ⊢ ∑ s ∈ hydrogenShells (ns a), wgt ⟨a, s⟩.fst ⟨a, s⟩.snd.1 ⟨a, s⟩.snd.2.2 * ∫ (x : Space), (hydrogenState (zz ⟨a, s⟩.fst) ⟨a, s⟩.snd (x - nC ⟨a, s⟩.fst) * ch ⟨a, s⟩.fst x) ^ 2 ≤ ∑ l ∈ range (ns a), ∑ k ∈ range (2 * l + 1), ∑ j ∈ range (ns a - l), wgt a l j
    refine le_trans (sum_le_sum fun q hq => ?_) (sum_hydrogenShells _ fun q => wgt a q.1 q.2.2).le
    --> q : ℕ × ℤ × ℕ;  hq : q ∈ hydrogenShells (ns a)
    --> ⊢ wgt ⟨a, q⟩.fst ⟨a, q⟩.snd.1 ⟨a, q⟩.snd.2.2 * ∫ (x : Space), (hydrogenState (zz ⟨a, q⟩.fst) ⟨a, q⟩.snd (x - nC ⟨a, q⟩.fst) * ch ⟨a, q⟩.fst x) ^ 2 ≤ wgt a q.1 q.2.2
    refine mul_le_of_le_one_right (le_max_left _ _) ?_
    --> ⊢ ∫ (x : Space), (hydrogenState (zz ⟨a, q⟩.fst) ⟨a, q⟩.snd (x - nC ⟨a, q⟩.fst) * ch ⟨a, q⟩.fst x) ^ 2 ≤ 1
    have z := (F.1 _ (mem_range.1 ha)).1
    --> z : 0 < zz a
    have := chS ha; have := trial_hydrogenState z hq
    --> this✝ : Slow (ch a);  this : Trial (hydrogenState (zz a) q)
    have o := hydrogenState_orthonormal z hq hq
    --> o : ∫ (x : Space), hydrogenState (zz a) q x * hydrogenState (zz a) q x = if q = q then 1 else 0
    rw [if_pos rfl,← integral_sub_right_eq_self _ (nC a)] at o
    --> o : ∫ (x : Space), hydrogenState (zz a) q (x - nC a) * hydrogenState (zz a) q (x - nC a) ∂volume = 1
    rw [← o]; dsimp only
    --> ⊢ ∫ (x : Space), (hydrogenState (zz a) q (x - nC a) * ch a x) ^ 2 ≤ ∫ (x : Space), hydrogenState (zz a) q (x - nC a) * hydrogenState (zz a) q (x - nC a) ∂volume
    refine integral_mono (by fun_prop) (by fun_prop) fun x => ?_
    --> x : Space
    --> ⊢ (hydrogenState (zz a) q (x - nC a) * ch a x) ^ 2 ≤ hydrogenState (zz a) q (x - nC a) * hydrogenState (zz a) q (x - nC a)
    simp only [mul_pow,ch2,← sq]; /-> ⊢ hydrogenState (zz a) q (x - nC a) ^ 2 * pr a (x.ofLp 2) ≤ hydrogenState (zz a) q (x - nC a) ^ 2 -/ exact mul_le_of_le_one_right (sq_nonneg _) (pr1 ha _)
  refine add_spins (le_trans ?_ (h 0)) (le_trans ?_ (h 1)) <;> rw [n,mul_one] <;> exact sub_le_sub (by simp [spinCount]) w
end
end

-- Module Ce
def Ce.Facts : Prop :=
  (∀ «a» : ℕ, «a» < (18 : ℕ) → (((0 : ℝ) ≤ (Numerics.«cq» «a»)) ∧ ((0 : ℝ) < (Numerics.«cv» «a»)))) ∧
  (((Numerics.«gz» (0 : ℕ)) ≤ (-(1000 : ℝ))) ∧ (((1000 : ℝ) ≤ (Numerics.«gz» ((Numerics.«mz») + (1 : ℕ)))) ∧ (((Numerics.«gs» (0 : ℕ)) ≤ (0 : ℝ)) ∧ (((2.2 : ℝ) ^ (2 : ℕ)) ≤ … (the rest restates the numerics in Lean)
section
noncomputable section
open QM Numerics Finset
def axp (c:ℝ) : Space := !₂[0,0,c]
lemma axn (x:Space) (c) : ‖x-axp c‖^2=x 0^2+x 1^2+(x 2-c)^2 := by
  simp [EuclideanSpace.norm_sq_eq,Fin.sum_univ_three,axp]
lemma sofe (m r) : softCoulomb m r=sof m (r^2) := by rw [sof,fbe]; /-> ⊢ softCoulomb m r = 2 * m / √Real.pi * boys 0 (m ^ 2 * r ^ 2) -/ exact softCoulomb_eq_boys m r
lemma sofm {m s t:ℝ} (h:0 ≤ m) (g:s ≤ t) : sof m t ≤ sof m s := by
  simp only [sof,fbe]; unfold boys
  refine mul_le_mul_of_nonneg_left (intervalIntegral.integral_mono (by norm_num) (Continuous.intervalIntegrable (by fun_prop) _ _) (Continuous.intervalIntegrable (by fun_prop) _ _) fun x => ?_) (by positivity)
  --> x : ℝ
  --> ⊢ x ^ (2 * 0) * Real.exp (-(m ^ 2 * t) * x ^ 2) ≤ x ^ (2 * 0) * Real.exp (-(m ^ 2 * s) * x ^ 2)
  simp only [mul_zero,pow_zero,one_mul]; /-> ⊢ Real.exp (-(m ^ 2 * t) * x ^ 2) ≤ Real.exp (-(m ^ 2 * s) * x ^ 2) -/ gcongr
lemma findc (g:ℕ→ℝ) {z} (n) (a:g 0 ≤ z) (b:z ≤ g (n+1)) : ∃ i<n+1,g i ≤ z ∧ z ≤ g (i+1) := by
  induction n with
  | zero => exact ⟨0,by simp,a,b⟩
  | succ n ih =>
    rcases le_total z (g (n+1)) with h|h
    · obtain ⟨i,c,d⟩ := ih h; exact ⟨i,by omega,d⟩
    · exact ⟨n+1,by omega,h,b⟩
lemma rele (a b z) : rel a b z=ga0 b z/ga0 a z := by
  simp only [rel,ga0,← Real.exp_sub]; congr 1; /-> ⊢ (aa b - aa a) * z + (bb b - bb a) = aa b * z + bb b - (aa a * z + bb a) -/ ring
lemma prb (a) {i z} (l:gz i ≤ z) (u:z ≤ gz (i+1)) : plo i a ≤ pr a z ∧ pr a z ≤ pup i a := by
  have e : pr a z=1/∑ b∈range 5,rel a b z := by simp only [rele,← sum_div,one_div_div,pr,gS]
  have k (b) : (rel a b (gz i) ≤ rel a b z ∧ rel a b z ≤ rel a b (gz (i+1))) ∨ (rel a b z ≤ rel a b (gz i) ∧ rel a b (gz (i+1)) ≤ rel a b z) := by
    simp only [rel,Real.exp_le_exp]
    --> ⊢ (aa b - aa a) * gz i + (bb b - bb a) ≤ (aa b - aa a) * z + (bb b - bb a) ∧ (aa b - aa a) * z + (bb b - bb a) ≤ (aa b - aa a) * gz (i + 1) + (bb b - bb a) ∨ (aa b - aa a) * z + (bb b - bb a) ≤ (aa b - aa a) * gz i + (bb b - bb a) ∧ (aa b - aa a) * gz (i + 1) + (bb b - bb a) ≤ (aa b - aa a) * z + (bb b - bb a)
    rcases le_total (aa a) (aa b) with h|h
    --> h : aa a ≤ aa b
    · left; /-> ⊢ (aa b - aa a) * gz i + (bb b - bb a) ≤ (aa b - aa a) * z + (bb b - bb a) ∧ (aa b - aa a) * z + (bb b - bb a) ≤ (aa b - aa a) * gz (i + 1) + (bb b - bb a) -/ constructor <;> nlinarith
    --> h : aa b ≤ aa a
    · right; /-> ⊢ (aa b - aa a) * z + (bb b - bb a) ≤ (aa b - aa a) * gz i + (bb b - bb a) ∧ (aa b - aa a) * gz (i + 1) + (bb b - bb a) ≤ (aa b - aa a) * z + (bb b - bb a) -/ constructor <;> nlinarith
  rw [e]
  --> ⊢ plo i a ≤ 1 / ∑ b ∈ range 5, rel a b z ∧ 1 / ∑ b ∈ range 5, rel a b z ≤ pup i a
  exact ⟨one_div_le_one_div_of_le (sum_pos (fun _ _ => Real.exp_pos _) (by simp)) (sum_le_sum fun b _ => by have := k b; rw [le_max_iff]; /-> b : ℕ;  x✝ : b ∈ range 5;  this : rel a b (gz i) ≤ rel a b z ∧ rel a b z ≤ rel a b (gz (i + 1)) ∨ rel a b z ≤ rel a b (gz i) ∧ rel a b (gz (i + 1)) ≤ rel a b z  ⊢ rel a b z ≤ rel a b (gz i) ∨ rel a b z ≤ rel a b (gz (i + 1)) -/ tauto),
    one_div_le_one_div_of_le (sum_pos (fun _ _ => lt_min (Real.exp_pos _) (Real.exp_pos _)) (by simp)) (sum_le_sum fun b _ => by have := k b; rw [min_le_iff]; /-> b : ℕ;  x✝ : b ∈ range 5;  this : rel a b (gz i) ≤ rel a b z ∧ rel a b z ≤ rel a b (gz (i + 1)) ∨ rel a b z ≤ rel a b (gz i) ∧ rel a b (gz (i + 1)) ≤ rel a b z  ⊢ rel a b (gz i) ≤ rel a b z ∨ rel a b (gz (i + 1)) ≤ rel a b z -/ tauto)⟩
def trm (x:Space) (m:ℝ) (a) := pr a (x 2)*(cc a+1/pol a ‖x-nC a‖+(aa a-m)^2/8)-(pr a (x 2)*zz a-nZ a)/‖x-nC a‖
lemma vvle (x m) : vv x+∑ a∈range 5,nZ a/‖x-nC a‖  ≤  ∑ a∈range 5,trm x m a := by
  have a := prs (x 2)
  --> a : ∑ a ∈ range 5, pr a (x.ofLp 2) = 1
  have b := mn.eq_1 (x 2)
  --> b : mn (x.ofLp 2) = ∑ a ∈ range 5, pr a (x.ofLp 2) * aa a
  simp only [vv,va,trm,sum_range_succ,sum_range_zero] at a b ⊢
  --> a : 0 + pr 0 (x.ofLp 2) + pr 1 (x.ofLp 2) + pr 2 (x.ofLp 2) + pr 3 (x.ofLp 2) + pr 4 (x.ofLp 2) = 1
  --> b : mn (x.ofLp 2) = 0 + pr 0 (x.ofLp 2) * aa 0 + pr 1 (x.ofLp 2) * aa 1 + pr 2 (x.ofLp 2) * aa 2 + pr 3 (x.ofLp 2) * aa 3 + pr 4 (x.ofLp 2) * aa 4
  --> ⊢ (long)
  linear_combination (sq_nonneg (m-mn (x 2)))/8+(mn (x 2)^2-m^2)/8*a+(mn (x 2)-m)/4*b
def Okay (x:Space) := ∃ w>0, vv x+∑ a∈range 5,nZ a/‖x-nC a‖  ≤  ∑ a∈range 18,cq a*softCoulomb (1/√(w+cv a)) ‖x-axp (cp a)‖-1/√(2*Real.pi*w)
lemma tailok (F:Lo.Facts) (G:Ce.Facts) (x:Space) (e) (he:e∈range 5) (s:ℝ) (hs:s=1∨s= -1) (hx:1000 ≤ s*x 2) (h:(∀ a<5,0 ≤ (aa e-aa a)*s) ∧ tailv e s ≤ 0) : Okay x := by
  refine ⟨1000000,by norm_num,(vvle x (aa e)).trans ?_⟩
  --> ⊢ ∑ a ∈ range 5, trm x (aa e) a ≤ ∑ a ∈ range 18, cq a * softCoulomb (1 / √(1000000 + cv a)) ‖x - axp (cp a)‖ - 1 / √(2 * Real.pi * 1000000)
  have A : 0 ≤ ∑ a∈range 18,cq a*softCoulomb (1/√(1000000+cv a)) ‖x-axp (cp a)‖ := sum_nonneg fun a ha => mul_nonneg (G.1 a (mem_range.1 ha)).1 (softCoulomb_nonneg (by positivity) _)
  have B : ∑ a∈range 5,trm x (aa e) a  ≤  ∑ a∈range 5,(pr a (x 2)*tl e e+(rel e a (s*1000)*|tl a e-tl e e|+nZ a/995)) := sum_le_sum fun a ha => by
    --> a : ℕ;  ha : a ∈ range 5
    --> ⊢ trm x (aa e) a ≤ pr a (x.ofLp 2) * tl e e + (rel e a (s * 1000) * |tl a e - tl e e| + nZ a / 995)
    rw [mem_range] at ha
    --> ha : a < 5
    have X : -5 ≤ nX a ∧ nX a ≤ 5 := by unfold nX; /-> ⊢ (-5 ≤ if a = 0 then -2.57 else if a = 1 then 0 else if a = 2 then 2.57 else if a = 3 then -4.794 else 4.794) ∧ (if a = 0 then -2.57 else if a = 1 then 0 else if a = 2 then 2.57 else if a = 3 then -4.794 else 4.794) ≤ 5 -/ split_ifs <;> norm_num
    have Z : 0 ≤ nZ a := by unfold nZ; /-> ⊢ 0 ≤ if a = 0 then 5 else if a = 1 then 6 else if a = 2 then 5 else 1 -/ split_ifs <;> norm_num
    have r : 995 ≤ ‖x-nC a‖ := by
      have : |x 2-nX a| ≤ ‖x-nC a‖ := PiLp.norm_apply_le (x-nC a) 2
      rw [abs_le] at this
      --> this : -‖x - nC a‖ ≤ x.ofLp 2 - nX a ∧ x.ofLp 2 - nX a ≤ ‖x - nC a‖
      rcases hs with rfl|rfl <;> linarith [X.1,X.2,this.1,this.2]
    have p := prp a (x 2)
    --> p : 0 < pr a (x.ofLp 2)
    have q : pr a (x 2) ≤ rel e a (s*1000) := by
      trans rel e a (x 2)
      --> ⊢ pr a (x.ofLp 2) ≤ rel e a (x.ofLp 2)
      · rw [rele]; /-> ⊢ pr a (x.ofLp 2) ≤ ga0 a (x.ofLp 2) / ga0 e (x.ofLp 2) -/ exact div_le_div_of_nonneg_left (Real.exp_pos _).le (Real.exp_pos _) (single_le_sum (f:=fun a => ga0 a (x 2)) (fun _ _ => (Real.exp_pos _).le) he)
      --> ⊢ rel e a (x.ofLp 2) ≤ rel e a (s * 1000)
      · have := h.1 a ha
        --> this : 0 ≤ (aa e - aa a) * s
        simp only [rel,Real.exp_le_exp]; /-> ⊢ (aa a - aa e) * x.ofLp 2 + (bb a - bb e) ≤ (aa a - aa e) * (s * 1000) + (bb a - bb e) -/ rcases hs with rfl|rfl <;> nlinarith
    have w := one_div_le_one_div_of_le (polp F ha (by norm_num)) (polm F ha (by norm_num) r)
    --> w : 1 / pol a ‖x - nC a‖ ≤ 1 / pol a 995
    have c := div_le_div_of_nonneg_left Z (by norm_num) r
    --> c : nZ a / ‖x - nC a‖ ≤ nZ a / 995
    have z := (F.1 a ha).1
    --> z : 0 < zz a
    have d : 0 ≤ pr a (x 2)*zz a/‖x-nC a‖ := by positivity
    have f := (mul_le_mul_of_nonneg_left (le_abs_self (tl a e-tl e e)) p.le).trans (mul_le_mul_of_nonneg_right q (abs_nonneg _))
    --> f : pr a (x.ofLp 2) * (tl a e - tl e e) ≤ rel e a (s * 1000) * |tl a e - tl e e|
    nth_rw 1 [tl] at f
    --> f : pr a (x.ofLp 2) * (cc a + 1 / pol a 995 + (aa a - aa e) ^ 2 / 8 - tl e e) ≤ …
    rw [trm,sub_div]; /-> ⊢ pr a (x.ofLp 2) * (cc a + 1 / pol a ‖x - nC a‖ + (aa a - aa e) ^ 2 / 8) - (pr a (x.ofLp 2) * zz a / ‖x - nC a‖ - nZ a / ‖x - nC a‖) ≤ … -/ linarith [mul_le_mul_of_nonneg_left w p.le]
  rw [sum_add_distrib,← sum_mul,prs] at B
  --> B : ∑ a ∈ range 5, trm x (aa e) a ≤ 1 * tl e e + ∑ x ∈ range 5, (rel e x (s * 1000) * |tl x e - tl e e| + nZ x / 995)
  have := h.2; unfold tailv at this; /-> this : tl e e + ∑ a ∈ range 5, (rel e a (s * 1000) * |tl a e - tl e e| + nZ a / 995) + 1 / √(2 * Real.pi * 1000000) ≤ 0 -/ linarith
lemma allok (F:Lo.Facts) (G:Ce.Facts) (x:Space) (hx:x∈region) (ne:∀ a,x≠nC a) : Okay x := by
  obtain ⟨q,⟨z0,z1,s0,s1⟩,t3,t4,-,C,-⟩ := id G
  --> q : ∀ a < 18, 0 ≤ cq a ∧ 0 < cv a;  z0 : gz 0 ≤ -1000;  z1 : 1000 ≤ gz (mz + 1);  s0 : gs 0 ≤ 0
  --> s1 : 2.2 ^ 2 ≤ gs (ms + 1);  t3 : (∀ a < 5, 0 ≤ (aa 3 - aa a) * -1) ∧ tailv 3 (-1) ≤ 0
  --> t4 : (∀ a < 5, 0 ≤ (aa 4 - aa a) * 1) ∧ tailv 4 1 ≤ 0
  --> C : ∀ i < mz + 1, ∀ j < ms + 1, 0 < gw (i / 8) (j / 8) ∧ (∀ a < 5, 0 < gs j + dlo i (nX a) ∨ 0 ≤ plo i a * zz a - nZ a) ∧ ∑ a ∈ range 5, term i j a ≤ ∑ a ∈ range 18, cq a * sof (1 / √(gw (i / 8) (j / 8) + cv a)) (gs (j + 1) + dhi i (cp a)) - 1 / √(2 * Real.pi * gw (i / 8) (j / 8))
  rcases le_total (x 2) (-1000) with l|l
  --> l : x.ofLp 2 ≤ -1000
  · exact tailok F G x 3 (by simp) (-1) (by simp) (by linarith) t3
  --> l : -1000 ≤ x.ofLp 2
  rcases le_total 1000 (x 2) with u|u
  --> u : 1000 ≤ x.ofLp 2
  · exact tailok F G x 4 (by simp) 1 (by simp) (by linarith) t4
  --> u : x.ofLp 2 ≤ 1000
  obtain ⟨i,hi,il,iu⟩ := findc gz mz (z0.trans l) (u.trans z1)
  --> i : ℕ;  hi : i < mz + 1;  il : gz i ≤ x.ofLp 2;  iu : x.ofLp 2 ≤ gz (i + 1)
  obtain ⟨j,hj,jl,ju⟩ := findc gs (z:=x 0^2+x 1^2) ms (s0.trans (by positivity)) ((le_of_lt hx).trans s1)
  --> j : ℕ;  hj : j < ms + 1;  jl : gs j ≤ x.ofLp 0 ^ 2 + x.ofLp 1 ^ 2
  --> ju : x.ofLp 0 ^ 2 + x.ofLp 1 ^ 2 ≤ gs (j + 1)
  obtain ⟨w,k,c⟩ := C i hi j hj
  --> w : 0 < gw (i / 8) (j / 8);  k : ∀ a < 5, 0 < gs j + dlo i (nX a) ∨ 0 ≤ plo i a * zz a - nZ a
  --> c : ∑ a ∈ range 5, term i j a ≤ ∑ a ∈ range 18, cq a * sof (1 / √(gw (i / 8) (j / 8) + cv a)) (gs (j + 1) + dhi i (cp a)) - 1 / √(2 * Real.pi * gw (i / 8) (j / 8))
  have U (c) : ‖x-axp c‖^2 ≤ gs (j+1)+dhi i c := by
    rw [axn]; /-> ⊢ x.ofLp 0 ^ 2 + x.ofLp 1 ^ 2 + (x.ofLp 2 - c) ^ 2 ≤ gs (j + 1) + dhi i c -/ refine add_le_add ju (sq_le_sq' ?_ ?_) <;> linarith [le_max_left (gz (i+1)-c) (c-gz i),le_max_right (gz (i+1)-c) (c-gz i)]
  have L (c) : gs j+dlo i c ≤ ‖x-axp c‖^2 := by
    rw [axn,← sq_abs (x 2-c)]
    --> ⊢ gs j + dlo i c ≤ x.ofLp 0 ^ 2 + x.ofLp 1 ^ 2 + |x.ofLp 2 - c| ^ 2
    refine add_le_add jl (pow_le_pow_left₀ (le_max_left _ _) (max_le (abs_nonneg _) (max_le ?_ ?_)) 2) <;> linarith [le_abs_self (x 2-c),neg_abs_le (x 2-c)]
  refine ⟨_,w,(vvle x (gm i)).trans (le_trans (sum_le_sum fun a ha => ?_) (c.trans (sub_le_sub_right (sum_le_sum fun a ha => ?_) _)))⟩ <;> rw [mem_range] at ha
  --> a : ℕ;  ha : a < 5  ⊢ trm x (gm i) a ≤ term i j a
  · obtain ⟨pl,pu⟩ := prb a il iu
    --> pl : plo i a ≤ pr a (x.ofLp 2);  pu : pr a (x.ofLp 2) ≤ pup i a
    have r : 0<‖x-nC a‖ := norm_pos_iff.2 (sub_ne_zero.2 (ne a))
    have rl : √(gs j+dlo i (nX a)) ≤ ‖x-nC a‖ := Real.sqrt_le_iff.2 ⟨r.le,L _⟩
    have W := one_div_le_one_div_of_le (polp F ha (Real.sqrt_nonneg _)) (polm F ha (Real.sqrt_nonneg _) rl)
    --> W : 1 / pol a ‖x - nC a‖ ≤ 1 / pol a √(gs j + dlo i (nX a))
    have M (y:ℝ) : pr a (x 2)*y ≤ max (plo i a*y) (pup i a*y) := by
      rcases le_total 0 y with h|h
      --> h : 0 ≤ y
      · exact le_max_of_le_right (mul_le_mul_of_nonneg_right pu h)
      --> h : y ≤ 0
      · exact le_max_of_le_left (mul_le_mul_of_nonpos_right pl h)
    refine sub_le_sub (le_trans (mul_le_mul_of_nonneg_left (by linarith) (prp _ _).le) (M (cc a+1/pol a (√(gs j+dlo i (nX a)))+(aa a-gm i)^2/8))) ?_
    --> ⊢ (if 0 ≤ plo i a * zz a - nZ a then (plo i a * zz a - nZ a) / √(gs (j + 1) + dhi i (nX a)) else (plo i a * zz a - nZ a) / √(gs j + dlo i (nX a))) ≤ (pr a (x.ofLp 2) * zz a - nZ a) / ‖x - nC a‖
    have z := (F.1 a ha).1
    --> z : 0 < zz a
    refine le_trans (b:=(plo i a*zz a-nZ a)/‖x-nC a‖) ?_ (by gcongr)
    --> ⊢ … ≤ (plo i a * zz a - nZ a) / ‖x - nC a‖
    split_ifs with h
    --> h : 0 ≤ plo i a * zz a - nZ a
    --> ⊢ (plo i a * zz a - nZ a) / √(gs (j + 1) + dhi i (nX a)) ≤ (plo i a * zz a - nZ a) / ‖x - nC a‖
    · exact div_le_div_of_nonneg_left h r (Real.le_sqrt_of_sq_le (U _))
    --> h : ¬0 ≤ plo i a * zz a - nZ a
    --> ⊢ (plo i a * zz a - nZ a) / √(gs j + dlo i (nX a)) ≤ (plo i a * zz a - nZ a) / ‖x - nC a‖
    · exact mul_le_mul_of_nonpos_left (inv_anti₀ (Real.sqrt_pos.2 ((k a ha).resolve_right h)) rl) (not_le.1 h).le
  --> a : ℕ;  ha : a < 18
  --> ⊢ cq a * sof (1 / √(gw (i / 8) (j / 8) + cv a)) (gs (j + 1) + dhi i (cp a)) ≤ cq a * softCoulomb (1 / √(gw (i / 8) (j / 8) + cv a)) ‖x - axp (cp a)‖
  · rw [sofe]; /-> ⊢ … ≤ cq a * sof (1 / √(gw (i / 8) (j / 8) + cv a)) (‖x - axp (cp a)‖ ^ 2) -/ exact mul_le_mul_of_nonneg_left (sofm (by positivity) (U _)) (q a ha).1
attribute [local irreducible] vv in
set_option maxHeartbeats 300000 in
lemma lowerb (F:Lo.Facts) (G:Ce.Facts) (R:Regular ((molecule 18 9 nuclei).confine region)) : Claim (-109.542) := by
  refine R.le_groundEnergy_iff_states.2 ?_
  --> ⊢ ∀ (ψ : (Fin 18 → Space) → ℝ), ((molecule 18 9 nuclei).confine region).IsState ψ → -109.542 ≤ ((molecule 18 9 nuclei).confine region).energy ψ
  rintro ψ ⟨a,b,⟨P,I⟩,n⟩
  --> ψ : (Fin 18 → Space) → ℝ;  a : ContDiff ℝ (↑⊤) ψ;  b : HasCompactSupport ψ
  --> n : ∫ (x : Fin 18 → Space), ψ x ^ 2 = 1;  P : (molecule 18 9 nuclei).Allowed ψ
  --> I : ∀ (x : Fin 18 → Space), ψ x ≠ 0 → ∀ (i : Fin 18), x i ∈ region
  have T : Test ψ := ⟨a,b⟩
  have m := many F T P n
  --> m : 9 * ef - wtot + (9 * ef - wtot) ≤ ∑ i, ((∫ (x : Config 18), gradSqOf i ψ x) / 2 + ∫ (x : Config 18), vv (x i) * ψ x ^ 2)
  have W := vvW F
  --> W : Weight vv
  have h : ∫ x,(∑ i,vv (x i)+(nrep-selfe))*ψ x^2  ≤  ∫ x,(molecule 18 9 nuclei).potential x*ψ x^2 := by
    refine integral_mono_ae (by clear m; generalize vv=v at W; generalize nrep-selfe=c; fun_prop) (by have w := Weight.molecule (N:=18) 9 nuclei; generalize (molecule 18 9 nuclei).potential=v at w; fun_prop) ?_
    --> ⊢ (fun x => …) ≤ᵐ[volume] fun x => …
    filter_upwards [ae_distinct,ae_all_iff.2 fun i:Fin 18 => ae_particle (ae_all_iff.2 fun a => volume.ae_ne (nC a)) i] with x d e
    --> x : Fin 18 → Space;  d : ∀ (i j : Fin 18), i ≠ j → x i ≠ x j
    --> e : ∀ (i : Fin 18) (i_1 : ℕ), x i ≠ nC i_1
    --> ⊢ (∑ i, vv (x i) + (nrep - selfe)) * ψ x ^ 2 ≤ (molecule 18 9 nuclei).potential x * ψ x ^ 2
    by_cases z:ψ x=0
    --> z : ψ x = 0
    · simp [z]
    --> z : ¬ψ x = 0
    refine mul_le_mul_of_nonneg_right ?_ (sq_nonneg _)
    --> ⊢ ∑ i, vv (x i) + (nrep - selfe) ≤ (molecule 18 9 nuclei).potential x
    choose w p k using fun i => allok F G (x i) (I x z i) (e i)
    --> w : Fin 18 → ℝ;  p : ∀ (i : Fin 18), w i > 0
    --> k : ∀ (i : Fin 18), vv (x i) + ∑ a ∈ range 5, nZ a / ‖x i - nC a‖ ≤ ∑ a ∈ range 18, cq a * softCoulomb (1 / √(w i + cv a)) ‖x i - axp (cp a)‖ - 1 / √(2 * Real.pi * w i)
    have o := (onsager_clouds x p (range 18) cq (fun a => axp (cp a)) (v:=cv) fun a h => (G.1 a (mem_range.1 h)).2).trans
      (sum_le_sum fun i _ => sum_le_sum fun j h => softCoulomb_le _ (norm_pos_iff.2 (sub_ne_zero.2 (d i j (mem_Iio.1 h).ne'))))
    --> o : ∑ i, (∑ a ∈ range 18, cq a * softCoulomb (1 / √(w i + cv a)) ‖x i - axp (cp a)‖ - 1 / √(2 * Real.pi * w i)) - (∑ a ∈ range 18, ∑ b ∈ range 18, cq a * softCoulomb (1 / √(cv a + cv b)) ‖axp (cp a) - axp (cp b)‖ * cq b) / 2 ≤ ∑ i, ∑ i_1 < i, 1 / ‖x i - x i_1‖
    have s (m a b) : softCoulomb m ‖axp a-axp b‖=sof m ((a-b)^2) := by rw [sofe,axn]; /-> ⊢ sof m ((axp a).ofLp 0 ^ 2 + (axp a).ofLp 1 ^ 2 + ((axp a).ofLp 2 - b) ^ 2) = sof m ((a - b) ^ 2) -/ simp [axp]
    simp only [s] at o
    --> o : … - (∑ x ∈ range 18, ∑ x_1 ∈ range 18, cq x * sof (1 / √(cv x + cv x_1)) ((cp x - cp x_1) ^ 2) * cq x_1) / 2 ≤ ∑ i, ∑ i_1 < i, 1 / ‖x i - x i_1‖
    have K := sum_le_sum (s:=univ) fun i _ => k i
    --> K : ∑ i, (vv (x i) + ∑ a ∈ range 5, nZ a / ‖x i - nC a‖) ≤ ∑ i, (∑ a ∈ range 18, cq a * softCoulomb (1 / √(w i + cv a)) ‖x i - axp (cp a)‖ - 1 / √(2 * Real.pi * w i))
    rw [sum_add_distrib] at K
    --> K : ∑ x_1, vv (x x_1) + ∑ x_1, ∑ a ∈ range 5, nZ a / ‖x x_1 - nC a‖ ≤ …
    have N : nuclearRepulsion nuclei=nrep := by rw [nuc_eq,nuclearRepulsion_nucleiOf]; /-> ⊢ ∑ a ∈ range 5, ∑ b ∈ range a, nZ a * nZ b / √(∑ k ∈ range 3, (nP a k - nP b k) ^ 2) = nrep -/ rfl
    simp only [molecule,coulomb,nuc_sum,N,sum_sub_distrib,selfe]
    --> ⊢ ∑ i, vv (x i) + (nrep - (∑ a ∈ range 18, ∑ b ∈ range 18, cq a * sof (1 / √(cv a + cv b)) ((cp a - cp b) ^ 2) * cq b) / 2) ≤ ∑ x_1, ∑ j < x_1, 1 / ‖x x_1 - x j‖ - ∑ x_1, ∑ a ∈ range 5, nZ a / ‖x x_1 - nC a‖ + nrep
    linarith
  have sp (v:Space→ℝ) (c:ℝ) (w:Weight v) : ∫ x,(∑ i,v (x i)+c)*ψ x^2=(∑ i,∫ x,v (x i)*ψ x^2)+c := by
    simp (disch := fun_prop) only [add_mul,sum_mul,integral_add,integral_finsetSum,integral_const_mul,n,mul_one]
  rw [sp _ _ W] at h
  --> h : (∑ i, ∫ (x : Fin 18 → Space), vv (x i) * ψ x ^ 2) + (nrep - selfe) ≤ …
  change _  ≤  (molecule 18 9 nuclei).energy ψ
  --> ⊢ -109.542 ≤ (molecule 18 9 nuclei).energy ψ
  rw [energy_eq (by fun_prop) T.trial]
  --> ⊢ -109.542 ≤ ∑ i, (∫ (x : Config 18), gradSqOf i ψ x) / (2 * (molecule 18 9 nuclei).mass i) + ∫ (x : Fin 18 → Space), (molecule 18 9 nuclei).potential x * ψ x ^ 2
  simp only [show ∀ i,(molecule 18 9 nuclei).mass i=1 from fun _ => rfl,mul_one]
  --> ⊢ -109.542 ≤ ∑ x, (∫ (x_1 : Config 18), gradSqOf x ψ x_1) / 2 + …
  rw [sum_add_distrib] at m
  --> m : 9 * ef - wtot + (9 * ef - wtot) ≤ ∑ x, (∫ (x_1 : Config 18), gradSqOf x ψ x_1) / 2 + ∑ x, ∫ (x_1 : Config 18), vv (x_1 x) * ψ x_1 ^ 2
  linarith [G.2.2.2.2.1]
end
end

-- Module Wa
section
noncomputable section
open QM Numerics Finset
abbrev Mol := molecule 18 9 nuclei
lemma crude : AtLeast Mol (-2916) := …  -- left out, as it's proved elsewhere
lemma kinle {f:Config 18→ℝ} (h:LipschitzWith 40 f) (x) : kinetic Mol.mass f x ≤ 800 := by
  let v : Config 18 := fun i => .toLp 2 fun k => fderiv ℝ f x (unitOf i k)
  let S := ∑ i,∑ k,v i k^2
  have p : 0 ≤ S := by positivity
  have e : v=∑ i,∑ k,v i k • unitOf i k := by
    generalize v=w
    --> w : Config 18  ⊢ w = ∑ i, ∑ k, (w i).ofLp k • unitOf i k
    ext i k; /-> i : Fin 18;  k : Fin 3  ⊢ (w i).ofLp k = ((∑ i, ∑ k, (w i).ofLp k • unitOf i k) i).ofLp k -/ simp [unitOf,unit,Finset.sum_apply,Pi.single_apply,apply_ite]
  have a : fderiv ℝ f x v=S := by
    conv_lhs => rw [e]
    --> ⊢ (fderiv ℝ f x) (∑ i, ∑ k, (v i).ofLp k • unitOf i k) = S
    simp only [map_sum,map_smul,S,sq]; /-> ⊢ ∑ x_1, ∑ x_2, (v x_1).ofLp x_2 • (fderiv ℝ f x) (unitOf x_1 x_2) = ∑ x, ∑ x_1, (v x).ofLp x_1 * (v x).ofLp x_1 -/ rfl
  have b : ‖v‖ ≤ √S := (pi_norm_le_iff_of_nonneg (by positivity)).2 fun i => Real.le_sqrt_of_sq_le (by
    --> i : Fin 18  ⊢ ‖v i‖ ^ 2 ≤ S
    simp only [EuclideanSpace.norm_sq_eq,Real.norm_eq_abs,sq_abs]
    --> ⊢ ∑ x, (v i).ofLp x ^ 2 ≤ S
    exact single_le_sum (f:=fun i => ∑ k,v i k^2) (fun _ _ => by positivity) (mem_univ i))
  have c := (fderiv ℝ f x).le_of_opNorm_le (norm_fderiv_le_of_lipschitz ℝ h) v
  --> c : ‖(fderiv ℝ f x) v‖ ≤ ↑40 * ‖v‖
  rw [a,Real.norm_of_nonneg p] at c; push_cast at c
  --> c : S ≤ 40 * ‖v‖
  have d : kinetic Mol.mass f x=S/(2*1) := by simp only [S,sum_div]; /-> ⊢ kinetic Mol.mass f x = ∑ x, ∑ i, (v x).ofLp i ^ 2 / (2 * 1) -/ rfl
  rw [d]; /-> ⊢ S / (2 * 1) ≤ 800 -/ nlinarith [Real.sq_sqrt p,sq_nonneg (√S-40)]
def trv (x:Config 18) : Config 18 := fun i => !₂[x i 0,x i 1,0]
lemma trn (x i) : ‖trv x i‖^2=x i 0^2+x i 1^2 := by simp [trv,EuclideanSpace.norm_sq_eq,Fin.sum_univ_three]
def ang (x) := min (Real.pi/2) (max 0 (40*(‖trv x‖-2.16)))
lemma angL : LipschitzWith 40 ang := by
  refine (LipschitzWith.const_max (LipschitzWith.of_le_add_mul _ fun x y => ?_) _).const_min _
  --> x y : Config 18  ⊢ 40 * (‖trv x‖ - 2.16) ≤ 40 * (‖trv y‖ - 2.16) + ↑40 * dist x y
  have : ‖trv x-trv y‖ ≤ ‖x-y‖ := (pi_norm_le_iff_of_nonneg (by positivity)).2 fun i => le_trans (by
    --> i : Fin 18  ⊢ ‖(trv x - trv y) i‖ ≤ ‖(x - y) i‖
    rw [EuclideanSpace.norm_eq,EuclideanSpace.norm_eq]; apply Real.sqrt_le_sqrt; simp [trv,Fin.sum_univ_three,sq_nonneg]) (norm_le_pi_norm (x-y) i)
  rw [dist_eq_norm]; push_cast; /-> ⊢ 40 * (‖trv x‖ - 2.16) ≤ 40 * (‖trv y‖ - 2.16) + 40 * ‖x - y‖ -/ linarith [norm_sub_norm_le (trv x) (trv y)]
lemma wallb {ψ:Config 18→ℝ} (T:Trial ψ) (P:Pauli 9 ψ) (n:∫ x,ψ x^2=1) {s:Space→ℝ} (W:Weight s) (s0:∀ y,0 ≤ s y) (s1:∀ y:Space,2.16^2 ≤ y 0^2+y 1^2 → 1 ≤ s y) {U:ℝ} (u:U ≤ 0)
    (h:Mol.energy ψ+4516*(∫ x,(∑ i,s (x i))*ψ x^2)<U) : Regular (Mol.confine region) ∧ ¬Claim U := by
  obtain ⟨c,ec⟩ : ∃ c,c=fun x => Real.cos (ang x) := ⟨_,rfl⟩
  obtain ⟨d,ed⟩ : ∃ c,c=fun x => Real.sin (ang x) := ⟨_,rfl⟩
  have cL : LipschitzWith 40 c := by have := Real.lipschitzWith_cos.comp angL; rw [one_mul] at this; rw [ec]; /-> this : LipschitzWith 40 (Real.cos ∘ ang)  ⊢ LipschitzWith 40 fun x => Real.cos (ang x) -/ exact this
  have dL : LipschitzWith 40 d := by have := Real.lipschitzWith_sin.comp angL; rw [one_mul] at this; rw [ed]; /-> this : LipschitzWith 40 (Real.sin ∘ ang)  ⊢ LipschitzWith 40 fun x => Real.sin (ang x) -/ exact this
  have cT := Tempered.of_lipschitz cL
  --> cT : Tempered c
  have dT := Tempered.of_lipschitz dL
  --> dT : Tempered d
  have cd (x) : c x^2+d x^2=1 := by simp [ec,ed]
  have sy (x:Config 18) (e:Equiv.Perm (Fin 18)) : ang (x∘e)=ang x := by
    have : ‖trv (x∘e)‖=‖trv x‖ := e.surjective.pi_norm_comp (trv x)
    simp only [ang,this]
  have cP : Pauli 9 fun x => c x*ψ x := fun i j a b x => by simp only [ec,sy,P i j a b x,mul_neg]
  have dP : Pauli 9 fun x => d x*ψ x := fun i j a b x => by simp only [ed,sy,P i j a b x,mul_neg]
  have A := admits_confined (region:=region) (by fun_prop) cP fun x hx i => by
    --> x : Config 18;  hx : c x * ψ x ≠ 0;  i : Fin 18  ⊢ x i ∈ region
    by_contra g
    --> g : x i ∉ region  ⊢ False
    have g : 2.2^2 ≤ ‖trv x i‖^2 := by rw [trn]; /-> ⊢ 2.2 ^ 2 ≤ (x i).ofLp 0 ^ 2 + (x i).ofLp 1 ^ 2 -/ exact not_lt.1 g
    have g := (le_of_sq_le_sq g (norm_nonneg _)).trans (norm_le_pi_norm _ i)
    --> g : 2.2 ≤ ‖trv x‖
    have : ang x=Real.pi/2 := min_eq_left (le_max_of_le_right (by linarith [Real.pi_lt_d2]))
    simp [ec,this] at hx
  --> A : Admits (fun φ => Pauli 9 φ ∧ ∀ (x : Config 18), φ x ≠ 0 → ∀ (i : Fin 18), x i ∈ region) fun x => c x * ψ x
  have pt (x) : d x^2 ≤ ∑ i,s (x i) ∧ kinetic Mol.mass c x+kinetic Mol.mass d x ≤ 1600*∑ i,s (x i) := by
    by_cases g:‖trv x‖<2.16
    --> g : ‖trv x‖ < 2.16
    · have C : Continuous fun x => ‖trv x‖ := by unfold trv; /-> ⊢ Continuous fun x => ‖fun i => !₂[(x i).ofLp 0, (x i).ofLp 1, 0]‖ -/ fun_prop
      have e : ∀ᶠ y in nhds x,ang y=0 := ((C.tendsto x).eventually_lt_const g).mono fun y hy => by
        --> y : Config 18;  hy : ‖trv y‖ < 2.16  ⊢ ang y = 0
        rw [ang,max_eq_left (by linarith),min_eq_right (by positivity)]
      have a : c=ᶠ[nhds x] fun _ => 1 := e.mono fun y h => by simp [ec,h]
      --> a : c =ᶠ[nhds x] fun x => 1
      have b : d=ᶠ[nhds x] fun _ => 0 := e.mono fun y h => by simp [ed,h]
      --> b : d =ᶠ[nhds x] fun x => 0
      simpa [kinetic,a.fderiv_eq,b.fderiv_eq,b.eq_of_nhds] using sum_nonneg (s:=univ) fun i _ => s0 (x i)
    --> g : ¬‖trv x‖ < 2.16
    · rw [pi_norm_lt_iff (by norm_num)] at g; push Not at g
      --> g : ∃ i, 2.16 ≤ ‖trv x i‖
      obtain ⟨i,g⟩ := g
      --> i : Fin 18;  g : 2.16 ≤ ‖trv x i‖
      have := (s1 (x i) (by rw [← trn]; gcongr)).trans (single_le_sum (fun i _ => s0 (x i)) (mem_univ i))
      --> this : 1 ≤ ∑ x_1, s (x x_1)
      constructor <;> linarith [cd x,sq_nonneg (c x),kinle cL x,kinle dL x]
  have MW : Weight Mol.potential := by fun_prop
  have I := ims_energy MW univ (χ:=![c,d]) (by simp [Fin.forall_fin_two,cT,dT]) (by simpa using cd) T
  --> I : (∑ a, Mol.energy fun x => ![c, d] a x * ψ x) = (Mol.perturb fun x => ∑ a, kinetic Mol.mass (![c, d] a) x).energy ψ
  simp only [Fin.sum_univ_two,Matrix.cons_val_zero,Matrix.cons_val_one] at I
  --> I : ((Mol.energy fun x => c x * ψ x) + Mol.energy fun x => d x * ψ x) = (Mol.perturb fun x => kinetic Mol.mass c x + kinetic Mol.mass d x).energy ψ
  have KW : Weight fun x => kinetic Mol.mass c x+kinetic Mol.mass d x := by simp only [kinetic_eq,gradSqOf]; /-> ⊢ Weight fun x => ∑ i, (∑ k, pd (unitOf i k) c x ^ 2) / (2 * Mol.mass i) + ∑ i, (∑ k, pd (unitOf i k) d x ^ 2) / (2 * Mol.mass i) -/ fun_prop
  rw [energy_perturb MW KW T,mean] at I
  --> I : … = Mol.energy ψ + ∫ (x : Fin 18 → Space), (kinetic Mol.mass c x + kinetic Mol.mass d x) * ψ x ^ 2
  have K : ∫ x,(kinetic Mol.mass c x+kinetic Mol.mass d x)*ψ x^2  ≤  ∫ x,1600*((∑ i,s (x i))*ψ x^2) := integral_mono (by simp only [kinetic_eq,gradSqOf]; fun_prop) (by fun_prop) fun x => by
    --> x : Fin 18 → Space
    --> ⊢ (kinetic Mol.mass c x + kinetic Mol.mass d x) * ψ x ^ 2 ≤ 1600 * ((∑ i, s (x i)) * ψ x ^ 2)
    simp only [← mul_assoc]; /-> ⊢ (kinetic Mol.mass c x + kinetic Mol.mass d x) * ψ x ^ 2 ≤ (1600 * ∑ i, s (x i)) * ψ x ^ 2 -/ exact mul_le_mul_of_nonneg_right (pt x).2 (sq_nonneg _)
  rw [integral_const_mul] at K
  --> K : … ≤ 1600 * ∫ (a : Config 18), (∑ i, s (a i)) * ψ a ^ 2
  have D : ∫ x,(d x*ψ x)^2  ≤  ∫ x,(∑ i,s (x i))*ψ x^2 := integral_mono (by fun_prop) (by fun_prop) fun x => by
    --> x : Config 18  ⊢ (d x * ψ x) ^ 2 ≤ (∑ i, s (x i)) * ψ x ^ 2
    simp only [mul_pow]; /-> ⊢ d x ^ 2 * ψ x ^ 2 ≤ (∑ i, s (x i)) * ψ x ^ 2 -/ exact mul_le_mul_of_nonneg_right (pt x).1 (sq_nonneg _)
  have L := crude.admits MW ((smoothable_pauli 9).admits (by fun_prop) dP)
  --> L : -2916 * ∫ (x : Config 18), (d x * ψ x) ^ 2 ≤ Mol.energy fun x => d x * ψ x
  have L2 := crude.admits MW ((smoothable_pauli 9).admits T P)
  --> L2 : -2916 * ∫ (x : Config 18), ψ x ^ 2 ≤ Mol.energy ψ
  have N : (∫ x,(c x*ψ x)^2)+∫ x,(d x*ψ x)^2=1 := by
    rw [← integral_add (by fun_prop) (by fun_prop)]; /-> ⊢ ∫ (a : Config 18), (c a * ψ a) ^ 2 + (d a * ψ a) ^ 2 = 1 -/ simp only [mul_pow,← add_mul,cd,one_mul,n]
  have D0 : 0 ≤ ∫ x,(d x*ψ x)^2 := by positivity
  have R : Regular (Mol.confine region) := (regular_molecule 18 9 nuclei).restrict A (by linarith) fun t f g _ _ a b x hx => by
    --> t : ℝ;  f g : Config 18 → ℝ;  x✝¹ : Test f;  x✝ : Test g
    --> a : ∀ (x : Fin 18 → Space), f x ≠ 0 → ∀ (i : Fin 18), x i ∈ region
    --> b : ∀ (x : Fin 18 → Space), g x ≠ 0 → ∀ (i : Fin 18), x i ∈ region;  x : Fin 18 → Space
    --> hx : (fun x => t * f x + g x) x ≠ 0  ⊢ ∀ (i : Fin 18), x i ∈ region
    by_cases z:f x=0
    --> z : f x = 0
    · exact b x (by simpa [z] using hx)
    --> z : ¬f x = 0
    · exact a x z
  refine ⟨R,not_le.2 (R.groundEnergy_lt A ?_)⟩
  --> ⊢ ((Mol.confine region).energy fun x => c x * ψ x) < U * ∫ (x : Config 18), (c x * ψ x) ^ 2
  change Mol.energy _<_
  --> ⊢ (Mol.energy fun x => c x * ψ x) < U * ∫ (x : Config 18), (c x * ψ x) ^ 2
  rw [eq_sub_of_add_eq N]; /-> ⊢ (Mol.energy fun x => c x * ψ x) < U * (1 - ∫ (x : Config 18), (d x * ψ x) ^ 2) -/ linarith [mul_nonpos_of_nonpos_of_nonneg u D0]
end
end

-- Module Up
def Up.Facts : Prop :=
  (∀ «p» : ℕ, «p» < (Numerics.«gM») → ((0 : ℝ) < (Numerics.«ga» «p»))) ∧
  (∀ «i» : ℕ, «i» < (9 : ℕ) → ((0 : ℝ) < (Numerics.«uW» «i» «i»))) ∧
  (∀ «i» : ℕ, «i» < (120 : ℕ) → (((Numerics.«ex» «i») ≤ (Numerics.«ex» («i» + (1 : ℕ)))) ∧ (((0 : ℝ) ≤ (Numerics.«ey» «i»)) ∧ (((((Numerics.«ex» «i») ^ (2 : ℕ)) + ((Numerics.«ey» «i») ^ (2 : ℕ))) < ((2.16 : ℝ) ^ (2 : ℕ))) ∧ (((((Numerics.«ex» («i» + (1 : ℕ))) ^ (2 : ℕ)) + ((Numerics.«ey» «i») ^ (2 : ℕ))) < ((2.16 : ℝ) ^ (2 : ℕ))) ∧ (∀ «j» : ℕ, «j» < «i» → ((Numerics.«ex» («j» + (1 : ℕ))) ≤ (Numerics.«ex» «i»)))))))) ∧
  (((((Numerics.«nrep» + Numerics.«e1») + Numerics.«e2») + ((4516 : ℝ) * Numerics.«e0»))) < (-(82.926 : ℝ))) ∧
  True
section
noncomputable section
open QM Numerics Finset
def bR (p:ℕ) : Space := .toLp 2 fun k => gR p k
def bas (p) := gto (ga p) (bR p) 0
lemma tri (f:ℕ→ℕ→ℝ) (h:∀ p q,f p q=f q p) (n) : ∑ p∈range n,∑ q∈range n,f p q=∑ p∈range n,∑ q∈range (p+1),mul2 p q*f p q := by
  induction n with
  | zero => simp
  | succ n ih =>
    conv_rhs => rw [sum_range_succ,← ih,sum_range_succ]
    have : ∑ q∈range n,mul2 n q*f n q=∑ q∈range n,(f q n+f n q) := sum_congr rfl fun q hq => by simp [mul2,(mem_range.1 hq).ne',h q n,two_mul]
    rw [this]; simp [sum_range_succ,sum_add_distrib,mul2]; ring
lemma Ds (p q) : uD p q=uD q p := by simp only [uD,mul_comm]
lemma qp0 (a A b B) : qm_product a A 0 b B 0 0=Real.exp (-(a*b/(a+b))*(A-B)^2) := by
  simp only [qm_product]; rw [qm_expansion]; simp
lemma G1 (p q r s) : uG p q r s=uG p q s r := by
  have a : uA r s=uA s r := add_comm _ _
  have b (k) : uP r s k=uP s r k := by simp only [uP,add_comm]
  have c : uK r s=uK s r := prod_congr rfl fun k _ => by rw [qp0,qp0]; congr 1; /-> k : ℕ;  x✝ : k ∈ range 3  ⊢ -(ga r * ga s / (ga r + ga s)) * (gR r k - gR s k) ^ 2 = -(ga s * ga r / (ga s + ga r)) * (gR s k - gR r k) ^ 2 -/ ring
  simp only [uG,uL,a,b,c]
lemma G2 (p q r s) : uG p q r s=uG r s p q := by
  simp only [uG,add_comm (uA p q),mul_comm (uA p q),mul_comm (uL p q),sub_sq_comm (uP p q _)]
lemma F1 (p q r s) : uF p q r s=uF p q s r := by rw [uF,uF,G1,Ds r s]; /-> ⊢ (4 * uD p q * uD s r - uD p s * uD q r - uD p r * uD q s) * uG p q s r = (4 * uD p q * uD s r - uD p r * uD q s - uD p s * uD q r) * uG p q s r -/ ring
lemma F2 (p q r s) : uF p q r s=uF r s p q := by rw [uF,uF,G2,Ds r q,Ds s p,Ds r p,Ds s q]; /-> ⊢ (4 * uD p q * uD r s - uD p s * uD q r - uD p r * uD q s) * uG r s p q = (4 * uD r s * uD p q - uD q r * uD p s - uD p r * uD q s) * uG r s p q -/ ring
lemma FB (p q r s) : uF p q r s ≤ uB p q r s ∨ ¬(0<uA p q ∧ 0<uA r s) := by
  refine or_iff_not_imp_right.2 fun h => ?_
  --> h : ¬¬(0 < uA p q ∧ 0 < uA r s)  ⊢ uF p q r s ≤ uB p q r s
  obtain ⟨a,b⟩ := not_not.1 h
  --> a : 0 < uA p q;  b : 0 < uA r s
  have k (c x:ℝ) (h:0 ≤ x) : c*boys 0 x ≤ |c| := by
    have : ‖boys 0 x‖ ≤ 1*|(1:ℝ)-0| := intervalIntegral.norm_integral_le_of_norm_le_const fun t _ => by simp; /-> t : ℝ;  x✝ : t ∈ Set.uIoc 0 1  ⊢ 0 ≤ x * t ^ 2 -/ positivity
    refine (le_abs_self _).trans ?_
    --> ⊢ |c * boys 0 x| ≤ |c|
    rw [abs_mul]; /-> ⊢ |c| * |boys 0 x| ≤ |c| -/ exact mul_le_of_le_one_right (abs_nonneg _) (by simpa using this)
  simp only [uF,uG,uB,fbe]
  rw [← mul_assoc _ _ (boys _ _)]
  split_ifs
  --> h✝ : |(4 * uD p q * uD r s - uD p s * uD q r - uD p r * uD q s) * (uL p q * uL r s * √(Real.pi / (uA p q + uA r s)))| * 1000000000 < 1
  --> ⊢ (4 * uD p q * uD r s - uD p s * uD q r - uD p r * uD q s) * (uL p q * uL r s * √(Real.pi / (uA p q + uA r s))) * boys 0 (uA p q * uA r s / (uA p q + uA r s) * ∑ k ∈ range 3, (uP p q k - uP r s k) ^ 2) ≤ |(4 * uD p q * uD r s - uD p s * uD q r - uD p r * uD q s) * (uL p q * uL r s * √(Real.pi / (uA p q + uA r s)))|
  · exact k _ _ (by positivity)
  --> h✝ : ¬|(4 * uD p q * uD r s - uD p s * uD q r - uD p r * uD q s) * (uL p q * uL r s * √(Real.pi / (uA p q + uA r s)))| * 1000000000 < 1
  --> ⊢ (4 * uD p q * uD r s - uD p s * uD q r - uD p r * uD q s) * (uL p q * uL r s * √(Real.pi / (uA p q + uA r s))) * boys 0 (uA p q * uA r s / (uA p q + uA r s) * ∑ k ∈ range 3, (uP p q k - uP r s k) ^ 2) ≤ (4 * uD p q * uD r s - uD p s * uD q r - uD p r * uD q s) * (uL p q * uL r s * √(Real.pi / (uA p q + uA r s))) * boys 0 (uA p q * uA r s / (uA p q + uA r s) * ∑ k ∈ range 3, (uP p q k - uP r s k) ^ 2)
  · exact le_rfl
def e3 := ∑ p∈range gM,∑ r∈range (p+1),mul2 p r*∑ q∈range (p+1),∑ s∈range (r+1),mul2 p q*mul2 r s*uF p q r s
lemma e32 (A:∀ p<gM,0<ga p) : e3 ≤ e2 := by
  have m (p q) : 0 ≤ mul2 p q := by unfold mul2; /-> ⊢ 0 ≤ if p = q then 1 else 2 -/ split_ifs <;> norm_num
  refine sum_le_sum fun p a => sum_le_sum fun r b => mul_le_mul_of_nonneg_left (sum_le_sum fun q c => sum_le_sum fun s d => mul_le_mul_of_nonneg_left ?_ (mul_nonneg (m _ _) (m _ _))) (m _ _)
  --> p : ℕ;  a : p ∈ range gM;  r : ℕ;  b : r ∈ range (p + 1);  q : ℕ;  c : q ∈ range (p + 1);  s : ℕ
  --> d : s ∈ range (r + 1)  ⊢ uF p q r s ≤ uB p q r s
  rw [mem_range] at a b c d
  --> a : p < gM;  b : r < p + 1;  c : q < p + 1;  d : s < r + 1
  exact (FB p q r s).resolve_right (not_not.2 ⟨add_pos (A p a) (A q (by omega)),add_pos (A r (by omega)) (A s (by omega))⟩)
lemma e2e : ∑ p∈range gM,∑ q∈range gM,∑ r∈range gM,∑ s∈range gM,uF p q r s=e3 := by
  rw [tri _ fun p q => sum_congr rfl fun r _ => sum_congr rfl fun s _ => by rw [F2,F1,F2]]
  --> ⊢ ∑ p ∈ range gM, ∑ q ∈ range (p + 1), mul2 p q * ∑ r ∈ range gM, ∑ s ∈ range gM, uF p q r s = e3
  simp only [fun p q => tri _ (F1 p q) gM]
  --> ⊢ ∑ x ∈ range gM, ∑ x_1 ∈ range (x + 1), mul2 x x_1 * ∑ p ∈ range gM, ∑ q ∈ range (p + 1), mul2 p q * uF x x_1 p q = e3
  rw [e3,← tri (fun p r => ∑ q∈range (p+1),∑ s∈range (r+1),mul2 p q*mul2 r s*uF p q r s) fun p r => by
    --> p r : ℕ
    --> ⊢ ∑ q ∈ range (p + 1), ∑ s ∈ range (r + 1), mul2 p q * mul2 r s * uF p q r s = ∑ q ∈ range (r + 1), ∑ s ∈ range (p + 1), mul2 r q * mul2 p s * uF r q p s
    rw [sum_comm]; /-> ⊢ ∑ y ∈ range (r + 1), ∑ x ∈ range (p + 1), mul2 p x * mul2 r y * uF p x r y = … -/ exact sum_congr rfl fun _ _ => sum_congr rfl fun _ _ => by rw [F2]; /-> x✝² : x✝³ ∈ range (r + 1);  x✝ : x✝¹ ∈ range (p + 1)  ⊢ mul2 p x✝¹ * mul2 r x✝³ * uF r x✝³ p x✝¹ = mul2 r x✝³ * mul2 p x✝¹ * uF r x✝³ p x✝¹ -/ ring]
  --> ⊢ … = ∑ p ∈ range gM, ∑ q ∈ range gM, ∑ q_1 ∈ range (p + 1), ∑ s ∈ range (q + 1), mul2 p q_1 * mul2 q s * uF p q_1 q s
  simp only [mul_sum,mul_assoc]
  --> ⊢ ∑ x ∈ range gM, ∑ x_1 ∈ range (x + 1), ∑ x_2 ∈ range gM, ∑ i ∈ range (x_2 + 1), mul2 x x_1 * (mul2 x_2 i * uF x x_1 x_2 i) = ∑ x ∈ range gM, ∑ x_1 ∈ range gM, ∑ x_2 ∈ range (x + 1), ∑ x_3 ∈ range (x_1 + 1), mul2 x x_2 * (mul2 x_1 x_3 * uF x x_2 x_1 x_3)
  exact sum_congr rfl fun _ _ => sum_comm
lemma hs0 (p q F) : hermiteSum (ga p) (bR p) 0 (ga q) (bR q) 0 F=uK p q*F 0 := by
  have : (![0,0,0]:Fin 3→ℕ)=0 := by decide
  simp [hermiteSum,uK,prod_range_succ,bR,this,mul_assoc]
lemma hc0 (p) (X:Space) : hermiteCoulomb 0 p 0 X=boys 0 (p*(X 0^2+X 1^2+X 2^2)) := by
  have a (x) : qm_gauss_coefficient 0 0 x=1 := by rw [qm_gauss_coefficient]; simp
  have b (x e t) : qm_boys_down 0 0 x e t=t := by rw [qm_boys_down]; simp
  simp [hermiteCoulomb_eq,qm_hermite_coulomb,a,b]
def ind (l u:ℝ) : ℝ→ℝ := (Set.Ioc l u).indicator 1
def rect (i) (y:Space) := ind (ex i) (ex (i+1)) (y 0)*ind (-ey i) (ey i) (y 1)
@[fun_prop] lemma rectS (i) : Slow (rect i) := by
  have hm (l u) : Measurable (ind l u) := measurable_one.indicator measurableSet_Ioc
  refine Slow.of_bounded (by unfold rect; fun_prop) 1 fun x => ?_
  --> x : Space  ⊢ |rect i x| ≤ 1
  simp only [rect,ind,Set.indicator]; /-> ⊢ |(if x.ofLp 0 ∈ Set.Ioc (ex i) (ex (i + 1)) then 1 (x.ofLp 0) else 0) * if x.ofLp 1 ∈ Set.Ioc (-ey i) (ey i) then 1 (x.ofLp 1) else 0| ≤ 1 -/ split_ifs <;> simp
def outs (y) := 1-∑ i∈range 120,rect i y
lemma sege {a l u:ℝ} (c) (h:0<a) (g:l ≤ u) : ∫ x,ind l u x*Real.exp (-a*(x-c)^2)=seg a c l u := by
  have e (x) : ind l u x*Real.exp (-a*(x-c)^2)=(Set.Ioc l u).indicator (fun x => Real.exp (-(√a*(x-c))^2)) x := by
    simp [ind,Set.indicator,mul_pow,h.le]
  simp only [e]
  --> ⊢ ∫ (x : ℝ), (Set.Ioc l u).indicator (fun x => Real.exp (-(√a * (x - c)) ^ 2)) x = seg a c l u
  rw [integral_indicator measurableSet_Ioc,← intervalIntegral.integral_of_le g,intervalIntegral.integral_comp_sub_right (fun x => Real.exp (-(√a*x)^2)),intervalIntegral.integral_comp_mul_left (fun x => Real.exp (-x^2)) (by positivity),← intervalIntegral.integral_interval_sub_left (a:=0) (Continuous.intervalIntegrable (by fun_prop) _ _) (Continuous.intervalIntegrable (by fun_prop) _ _)]
  --> ⊢ (√a)⁻¹ • ((∫ (x : ℝ) in 0..√a * (u - c), Real.exp (-x ^ 2)) - ∫ (x : ℝ) in 0..√a * (l - c), Real.exp (-x ^ 2)) = seg a c l u
  simp only [seg,erf,smul_eq_mul]; field_simp
lemma recte {p q i} (h:0<uA p q) (a:ex i ≤ ex (i+1)) (b:0 ≤ ey i) : ∫ y,rect i y*(bas p y*bas q y)=uK p q*(seg (uA p q) (uP p q 0) (ex i) (ex (i+1))*seg (uA p q) (uP p q 1) (-ey i) (ey i)*√(Real.pi/uA p q)) := by
  let g (k:ℕ) (x:ℝ) := Real.exp (-uA p q*(x-uP p q k)^2)
  let f : Fin 3→ℝ→ℝ := ![fun x => ind (ex i) (ex (i+1)) x*g 0 x,fun x => ind (-ey i) (ey i) x*g 1 x,g 2]
  have e (y:Space) : rect i y*(bas p y*bas q y)=uK p q*∏ k,f k (y k) := by
    have : bas p y*bas q y=uK p q*(g 0 (y 0)*g 1 (y 1)*g 2 (y 2)) := by
      unfold uA at h
      --> h : 0 < ga p + ga q
      simp [bas,gto,uK,g,prod_range_succ,qp0,← Real.exp_add,EuclideanSpace.norm_sq_eq,Fin.sum_univ_three,bR,uA,uP]
      field_simp; ring
    rw [this]; simp [Fin.prod_univ_three,f,rect]; /-> ⊢ ind (ex i) (ex (i + 1)) (y.ofLp 0) * ind (-ey i) (ey i) (y.ofLp 1) * (uK p q * (g 0 (y.ofLp 0) * g 1 (y.ofLp 1) * g 2 (y.ofLp 2))) = uK p q * (ind (ex i) (ex (i + 1)) (y.ofLp 0) * g 0 (y.ofLp 0) * (ind (-ey i) (ey i) (y.ofLp 1) * g 1 (y.ofLp 1)) * g 2 (y.ofLp 2)) -/ ring
  simp only [e,integral_const_mul]; congr 1
  --> ⊢ ∫ (a : Space), ∏ x, f x (a.ofLp x) = … * √(Real.pi / uA p q)
  rw [← (PiLp.volume_preserving_toLp (Fin 3)).integral_comp (MeasurableEquiv.toLp 2 _).measurableEmbedding]
  --> ⊢ ∫ (x : Fin 3 → ℝ), ∏ x_1, f x_1 ((WithLp.toLp 2 x).ofLp x_1) ∂volume = …
  refine (integral_fintype_prod_volume_eq_prod f).trans ?_
  --> ⊢ ∏ i, ∫ (x : ℝ), f i x = …
  rw [Fin.prod_univ_three,← sege _ h a,← sege _ h (by linarith),← integral_gaussian,← integral_sub_right_eq_self (fun x:ℝ => Real.exp (-uA p q*x^2)) (uP p q 2)]
  --> ⊢ ((∫ (x : ℝ), f 0 x) * ∫ (x : ℝ), f 1 x) * ∫ (x : ℝ), f 2 x = ((∫ (x : ℝ), ind (ex i) (ex (i + 1)) x * Real.exp (-uA p q * (x - uP p q 0) ^ 2)) * ∫ (x : ℝ), ind (-ey i) (ey i) x * Real.exp (-uA p q * (x - uP p q 1) ^ 2)) * ∫ (x : ℝ), Real.exp (-uA p q * (x - uP p q 2) ^ 2) ∂volume
  rfl
lemma rectif (i y) : rect i y=if (-ey i<y 1 ∧ y 1 ≤ ey i) ∧ ex i<y 0 ∧ y 0 ≤ ex (i+1) then 1 else 0 := by
  simp only [rect,ind,Set.indicator,Set.mem_Ioc,Pi.one_apply]; /-> ⊢ ((if … then 1 else 0) * if -ey i < y.ofLp 1 ∧ y.ofLp 1 ≤ ey i then 1 else 0) = if (-ey i < y.ofLp 1 ∧ y.ofLp 1 ≤ ey i) ∧ ex i < y.ofLp 0 ∧ y.ofLp 0 ≤ ex (i + 1) then 1 else 0 -/ grind
lemma sc2 {n} {f g:ℕ→ℕ→ℝ} (h:∀ p<n,∀ q<n,f p q=g p q) : ∑ p∈range n,∑ q∈range n,f p q=∑ p∈range n,∑ q∈range n,g p q :=
  sum_congr rfl fun p a => sum_congr rfl fun q b => h p (mem_range.1 a) q (mem_range.1 b)
lemma erie {p q r s} (a:0<ga p+ga q) (b:0<ga r+ga s) : ∫ y,∫ z,(bas p*bas q) y*(bas r*bas s) z/‖y-z‖=2*uG p q r s := by
  simp only [Pi.mul_apply,bas]
  --> ⊢ ∫ (y : Space) (z : Space), gto (ga p) (bR p) 0 y * gto (ga q) (bR q) 0 y * (gto (ga r) (bR r) 0 z * gto (ga s) (bR s) 0 z) / ‖y - z‖ = 2 * uG p q r s
  rw [gto_repulsion a b]
  simp only [hs0,add_zero,hc0]
  simp [uG,uL,uA,uP,sum_range_succ,productCentre,bR]
  generalize boys _ _=B; /-> B : ℝ  ⊢ 2 * Real.pi ^ 2 * √(Real.pi / (ga p + ga q + (ga r + ga s))) / ((ga p + ga q) * (ga r + ga s)) * (uK p q * (uK r s * B)) = 2 * (Real.pi * uK p q / (ga p + ga q) * (Real.pi * uK r s / (ga r + ga s)) * √(Real.pi / (ga p + ga q + (ga r + ga s))) * B) -/ field_simp
lemma upperb (F:Up.Facts) : Regular (Mol.confine region) ∧ ¬Claim (-82.926) := by
  obtain ⟨A,W,X,E,-⟩ := F
  --> A : ∀ p < gM, 0 < ga p;  W : ∀ i < 9, 0 < uW i i
  --> X : ∀ i < 120, ex i ≤ ex (i + 1) ∧ 0 ≤ ey i ∧ ex i ^ 2 + ey i ^ 2 < 2.16 ^ 2 ∧ ex (i + 1) ^ 2 + ey i ^ 2 < 2.16 ^ 2 ∧ ∀ j < i, ex (j + 1) ≤ ex i
  --> E : nrep + e1 + e2 + 4516 * e0 < -82.926
  have T : ∀ p<gM,Trial (bas p) := fun p h => by have := A p h; unfold bas; /-> p : ℕ;  h : p < gM;  this : 0 < ga p  ⊢ Trial (gto (ga p) (bR p) 0) -/ fun_prop (disch := assumption)
  have B {p q} (a:p<gM) (b:q<gM) := add_pos (A p a) (A q b)
  --> B : ∀ {p q : ℕ}, p < gM → q < gM → 0 < ga p + ga q
  have S : ∀ p<gM,∀ q<gM,∫ y,bas p y*bas q y=uS p q := fun p a q b => by
    --> p : ℕ;  a : p < gM;  q : ℕ;  b : q < gM  ⊢ ∫ (y : Space), bas p y * bas q y = uS p q
    rw [bas,bas,gto_overlap (B a b),uS,Finset.prod_range]; /-> ⊢ ∏ k, qm_overlap (ga p) ((bR p).ofLp k) (0 k) (ga q) ((bR q).ofLp k) (0 k) = ∏ i, qm_overlap (ga p) (gR p ↑i) 0 (ga q) (gR q ↑i) 0 -/ rfl
  have O : Orbitals 9 (combine gM bas uU) := orbitals_of_gramSchmidt T uS gC uW S (fun j _ i _ => by rw [uW]; try simp only [Finset.sum_range (n:=i),sum_attach]) (fun i p => by rw [uU]; try simp only [Finset.sum_range (n:=i),sum_attach]) W
  obtain ⟨t,P,n⟩ := occupy_spec (N:=18) O O rfl
  --> t : Trial (occupy 18 9 (combine gM bas uU) (combine gM bas uU))
  --> P : Pauli 9 (occupy 18 9 (combine gM bas uU) (combine gM bas uU))
  --> n : ∫ (x : Config 18), occupy 18 9 (combine gM bas uU) (combine gM bas uU) x ^ 2 = 1
  replace E : nrep+e1+e3+4516*e0 < -82.926 := by linarith [e32 A]
  have w : Weight outs := by unfold outs; /-> ⊢ Weight fun y => 1 - ∑ i ∈ range 120, rect i y -/ fun_prop
  refine wallb t P n w (fun y => ?_) (fun y h => ?_) (by norm_num) (lt_of_eq_of_lt ?_ E)
  --> y : Space  ⊢ 0 ≤ outs y
  · simp only [outs,rectif,sum_boole,sub_nonneg,Nat.cast_le_one,card_le_one,mem_filter,mem_range]
    --> ⊢ ∀ (a : ℕ), a < 120 ∧ (-ey a < y.ofLp 1 ∧ y.ofLp 1 ≤ ey a) ∧ ex a < y.ofLp 0 ∧ y.ofLp 0 ≤ ex (a + 1) → ∀ (b : ℕ), b < 120 ∧ (-ey b < y.ofLp 1 ∧ y.ofLp 1 ≤ ey b) ∧ ex b < y.ofLp 0 ∧ y.ofLp 0 ≤ ex (b + 1) → a = b
    rintro i ⟨a,-,b,c⟩ j ⟨d,-,e,f⟩
    --> i : ℕ;  a : i < 120;  b : ex i < y.ofLp 0;  c : y.ofLp 0 ≤ ex (i + 1);  j : ℕ;  d : j < 120
    --> e : ex j < y.ofLp 0;  f : y.ofLp 0 ≤ ex (j + 1)  ⊢ i = j
    rcases lt_trichotomy i j with h|h|h
    --> h : i < j
    · linarith [(X j d).2.2.2.2 i h]
    --> h : i = j
    · exact h
    --> h : j < i
    · linarith [(X i a).2.2.2.2 j h]
  --> y : Space;  h : 2.16 ^ 2 ≤ y.ofLp 0 ^ 2 + y.ofLp 1 ^ 2  ⊢ 1 ≤ outs y
  · rw [outs,sum_eq_zero,sub_zero]
    --> ⊢ ∀ x ∈ range 120, rect x y = 0
    intro i hi; rw [rectif,if_neg]
    --> i : ℕ;  hi : i ∈ range 120
    --> ⊢ ¬((-ey i < y.ofLp 1 ∧ y.ofLp 1 ≤ ey i) ∧ ex i < y.ofLp 0 ∧ y.ofLp 0 ≤ ex (i + 1))
    rintro ⟨⟨a,b⟩,c,d⟩
    --> a : -ey i < y.ofLp 1;  b : y.ofLp 1 ≤ ey i;  c : ex i < y.ofLp 0;  d : y.ofLp 0 ≤ ex (i + 1)  ⊢ False
    obtain ⟨-,-,e,f,-⟩ := X i (mem_range.1 hi)
    --> e : ex i ^ 2 + ey i ^ 2 < 2.16 ^ 2;  f : ex (i + 1) ^ 2 + ey i ^ 2 < 2.16 ^ 2
    have := sq_le_sq' a.le b
    --> this : y.ofLp 1 ^ 2 ≤ ey i ^ 2
    rcases le_total 0 (y 0) with g|g
    --> g : 0 ≤ y.ofLp 0
    · nlinarith only [this,h,f,d,g]
    --> g : y.ofLp 0 ≤ 0
    · nlinarith only [this,h,e,c,g]
  --> ⊢ Mol.energy (occupy 18 9 (combine gM bas uU) (combine gM bas uU)) + 4516 * ∫ (x : Config 18), (∑ i, outs (x i)) * occupy 18 9 (combine gM bas uU) (combine gM bas uU) x ^ 2 = nrep + e1 + e3 + 4516 * e0
  refine congrArg₂ (fun a b:ℝ => a+4516*b) ?_ ?_
  --> ⊢ Mol.energy (occupy 18 9 (combine gM bas uU) (combine gM bas uU)) = nrep + e1 + e3
  · rw [← form_self,(elements_molecule 18 9 nuclei).density (P:=uD) (Q:=uD) T O O rfl (fun _ _ => rfl) fun _ _ => rfl]
    --> ⊢ nuclearRepulsion nuclei + ∑ p ∈ range gM, ∑ q ∈ range gM, (uD p q + uD p q) * form₁ (fun y => -(List.map (fun n => n.1 / ‖y - n.2‖) nuclei).sum) (bas p) (bas q) + (∑ p ∈ range gM, ∑ q ∈ range gM, ∑ r ∈ range gM, ∑ s ∈ range gM, ((uD p q + uD p q) * (uD r s + uD r s) - uD p s * uD q r - uD p s * uD q r) * ∫ (y : Space) (z : Space), (bas p * bas q) y * (bas r * bas s) z / ‖y - z‖) / 2 = nrep + e1 + e3
    refine congrArg₂ (·+·) (congrArg₂ (·+·) ?_ (sc2 fun p a q b => congrArg _ ?_)) ?_
    --> ⊢ nuclearRepulsion nuclei = nrep
    · rw [nuc_eq,nuclearRepulsion_nucleiOf]; rfl
    --> p : ℕ;  a : p < gM;  q : ℕ;  b : q < gM
    --> ⊢ form₁ (fun y => -(List.map (fun n => n.1 / ‖y - n.2‖) nuclei).sum) (bas p) (bas q) = uH p q
    · have tp := T p a; have tq := T q b
      --> tp : Trial (bas p);  tq : Trial (bas q)
      simp only [nuc_sum]
      --> ⊢ form₁ (fun y => -∑ a ∈ range 5, nZ a / ‖y - nC a‖) (bas p) (bas q) = uH p q
      rw [form₁_eq (by fun_prop) tp tq]
      --> ⊢ ∑ k, (∫ (x : Space), pd (unit k) (bas p) x * pd (unit k) (bas q) x) / 2 + ∫ (x : Space), (-∑ a ∈ range 5, nZ a / ‖x - nC a‖) * (bas p x * bas q x) = uH p q
      refine congrArg₂ (·+·) ?_ ?_
      --> ⊢ … = ∑ k ∈ range 3, (∏ j ∈ range 3, if j = k then qm_slopes (ga p) (gR p j) 0 (ga q) (gR q j) 0 else qm_overlap (ga p) (gR p j) 0 (ga q) (gR q j) 0) / 2
      · simp only [bas,gto_slopes (B a b),Finset.sum_range,Finset.prod_range,Fin.val_inj]; /-> ⊢ ∑ x, (∏ x_1, if x_1 = x then qm_slopes (ga p) ((bR p).ofLp x_1) (0 x_1) (ga q) ((bR q).ofLp x_1) (0 x_1) else qm_overlap (ga p) ((bR p).ofLp x_1) (0 x_1) (ga q) ((bR q).ofLp x_1) (0 x_1)) / 2 = ∑ x, (∏ x_1, if x_1 = x then qm_slopes (ga p) (gR p ↑x_1) 0 (ga q) (gR q ↑x_1) 0 else qm_overlap (ga p) (gR p ↑x_1) 0 (ga q) (gR q ↑x_1) 0) / 2 -/ rfl
      --> ⊢ … = ∑ a ∈ range 5, -nZ a * (2 * Real.pi / uA p q * (uK p q * boys 0 (uA p q * ∑ k ∈ range 3, (uP p q k - nP a k) ^ 2)))
      · have e (y:Space) (z:ℝ) : (-∑ a∈range 5,nZ a/‖y-nC a‖)*z=∑ a∈range 5,-nZ a*(1/‖y-nC a‖*z) := by simp only [sum_range_succ,sum_range_zero]; /-> ⊢ -(0 + nZ 0 / ‖y - nC 0‖ + nZ 1 / ‖y - nC 1‖ + nZ 2 / ‖y - nC 2‖ + nZ 3 / ‖y - nC 3‖ + nZ 4 / ‖y - nC 4‖) * z = 0 + -nZ 0 * (1 / ‖y - nC 0‖ * z) + -nZ 1 * (1 / ‖y - nC 1‖ * z) + -nZ 2 * (1 / ‖y - nC 2‖ * z) + -nZ 3 * (1 / ‖y - nC 3‖ * z) + -nZ 4 * (1 / ‖y - nC 4‖ * z) -/ ring
        simp only [e]; rw [integral_finsetSum _ fun _ _ => by fun_prop]
        --> ⊢ ∑ i ∈ range 5, ∫ (a : Space), -nZ i * (1 / ‖a - nC i‖ * (bas p a * bas q a)) = …
        refine sum_congr rfl fun c _ => ?_
        --> c : ℕ;  x✝ : c ∈ range 5
        --> ⊢ ∫ (a : Space), -nZ c * (1 / ‖a - nC c‖ * (bas p a * bas q a)) = -nZ c * (2 * Real.pi / uA p q * (uK p q * boys 0 (uA p q * ∑ k ∈ range 3, (uP p q k - nP c k) ^ 2)))
        rw [integral_const_mul,bas,bas,gto_coulomb (B a b),hs0,hc0]
        --> ⊢ -nZ c * (2 * Real.pi / (ga p + ga q) * (uK p q * boys 0 ((ga p + ga q) * ((productCentre (ga p) (bR p) (ga q) (bR q) - nC c).ofLp 0 ^ 2 + (productCentre (ga p) (bR p) (ga q) (bR q) - nC c).ofLp 1 ^ 2 + (productCentre (ga p) (bR p) (ga q) (bR q) - nC c).ofLp 2 ^ 2)))) = …
        simp [uA,uP,sum_range_succ,productCentre,bR,nC,nP]
    --> ⊢ (∑ p ∈ range gM, ∑ q ∈ range gM, ∑ r ∈ range gM, ∑ s ∈ range gM, ((uD p q + uD p q) * (uD r s + uD r s) - uD p s * uD q r - uD p s * uD q r) * ∫ (y : Space) (z : Space), (bas p * bas q) y * (bas r * bas s) z / ‖y - z‖) / 2 = e3
    · rw [← e2e,div_eq_iff two_ne_zero,sum_mul]
      --> ⊢ ∑ p ∈ range gM, … = ∑ i ∈ range gM, (∑ q ∈ range gM, ∑ r ∈ range gM, ∑ s ∈ range gM, uF i q r s) * 2
      refine sum_congr rfl fun p a => ?_
      --> p : ℕ;  a : p ∈ range gM  ⊢ … = (∑ q ∈ range gM, ∑ r ∈ range gM, ∑ s ∈ range gM, uF p q r s) * 2
      rw [sum_mul]; refine sum_congr rfl fun q b => ?_
      --> q : ℕ;  b : q ∈ range gM  ⊢ … = (∑ r ∈ range gM, ∑ s ∈ range gM, uF p q r s) * 2
      rw [mem_range] at a b
      --> a : p < gM;  b : q < gM
      let f (r s) := 2*uD p r*uD q s*uG p q r s
      rw [sc2 (g:=fun r s => uF p q r s*2+(f r s-f s r)) fun r c s d => by rw [erie (B a b) (B c d)]; simp only [f,uF]; rw [G1 p q s r]; /-> r : ℕ;  c : r < gM;  s : ℕ;  d : s < gM  ⊢ … * (2 * uG p q r s) = (4 * uD p q * uD r s - uD p s * uD q r - uD p r * uD q s) * uG p q r s * 2 + (2 * uD p r * uD q s * uG p q r s - 2 * uD p s * uD q r * uG p q r s) -/ ring]
      --> ⊢ ∑ p_1 ∈ range gM, ∑ q_1 ∈ range gM, (uF p q p_1 q_1 * 2 + (f p_1 q_1 - f q_1 p_1)) = …
      simp only [sum_add_distrib,sum_sub_distrib,sum_mul]
      --> ⊢ ∑ x ∈ range gM, ∑ x_1 ∈ range gM, uF p q x x_1 * 2 + (∑ x ∈ range gM, ∑ x_1 ∈ range gM, f x x_1 - ∑ x ∈ range gM, ∑ x_1 ∈ range gM, f x_1 x) = ∑ x ∈ range gM, ∑ i ∈ range gM, uF p q x i * 2
      rw [sum_comm (f:=f),sub_self,add_zero]
  --> ⊢ ∫ (x : Config 18), (∑ i, outs (x i)) * occupy 18 9 (combine gM bas uU) (combine gM bas uU) x ^ 2 = e0
  · have tb : TwoBody (fun x:Config 18 => ∑ i,outs (x i)) 0 outs (fun _ _ => 0) := ⟨by simp,by simp,w,by intros; /-> n✝ : ℕ;  i✝ j✝ : Fin n✝  ⊢ Weight fun x => 0 -/ fun_prop⟩
    --> tb : TwoBody (fun x => ∑ i, outs (x i)) 0 outs fun x x_1 => 0
    simp only [sq]
    --> ⊢ ∫ (x : Config 18), (∑ i, outs (x i)) * (… * occupy 18 9 (combine gM bas uU) (combine gM bas uU) x) = e0
    rw [(elements_mean tb).density (P:=uD) (Q:=uD) T O O rfl (fun _ _ => rfl) fun _ _ => rfl]
    --> ⊢ (0 + ∑ p ∈ range gM, ∑ q ∈ range gM, (uD p q + uD p q) * ∫ (y : Space), outs y * (bas p y * bas q y)) + (∑ p ∈ range gM, ∑ q ∈ range gM, ∑ r ∈ range gM, ∑ s ∈ range gM, ((uD p q + uD p q) * (uD r s + uD r s) - uD p s * uD q r - uD p s * uD q r) * ∫ (y : Space) (z : Space), (bas p * bas q) y * (bas r * bas s) z * 0) / 2 = e0
    simp only [mul_zero,integral_zero,sum_const_zero,zero_div,add_zero,zero_add]
    --> ⊢ ∑ p ∈ range gM, ∑ q ∈ range gM, (uD p q + uD p q) * ∫ (y : Space), outs y * (bas p y * bas q y) = e0
    refine sc2 fun p a q b => congrArg _ ?_
    --> p : ℕ;  a : p < gM;  q : ℕ;  b : q < gM  ⊢ ∫ (y : Space), outs y * (bas p y * bas q y) = uO p q
    have tp := T p a; have tq := T q b
    --> tp : Trial (bas p);  tq : Trial (bas q)
    simp (disch := fun_prop) only [outs,sub_mul,one_mul,sum_mul,integral_sub,integral_finsetSum]
    --> ⊢ (∫ (a : Space), bas p a * bas q a) - ∑ i ∈ range 120, ∫ (a : Space), rect i a * (bas p a * bas q a) = uO p q
    rw [S p a q b,uO]
    --> ⊢ uS p q - … = uS p q - ∑ i ∈ range 120, uK p q * (seg (uA p q) (uP p q 0) (ex i) (ex (i + 1)) * seg (uA p q) (uP p q 1) (-ey i) (ey i) * √(Real.pi / uA p q))
    exact congrArg _ (sum_congr rfl fun i h => recte (B a b) (X i (mem_range.1 h)).1 (X i (mem_range.1 h)).2.1)
end
end

-- Module Main
theorem Facts.Lo (h : _root_.Facts) : Lo.Facts :=
  ⟨h.1, trivial⟩
theorem Facts.Ce (h : _root_.Facts) : Ce.Facts :=
  ⟨h.2.1, h.2.2.1, h.2.2.2.1, h.2.2.2.2.1, h.2.2.2.2.2.1, h.2.2.2.2.2.2.1, trivial⟩
theorem Facts.Up (h : _root_.Facts) : Up.Facts := …  -- left out, as it's much like another proof
section
theorem main : Facts → Claim (-109.542) ∧ ¬Claim (-82.926) := fun h => ⟨lowerb h.Lo h.Ce (upperb h.Up).1,(upperb h.Up).2⟩
end
```
